# The stability of matter in a plane: a lower bound proved in Lean

## Problem

I want a rigorous lower bound on the energy per proton of two-dimensional hydrogen that holds for any number of protons, wherever they are, with at most as many electrons as protons. The protons lie in a plane and the electrons move only in that plane, as for donors in a very thin quantum well, but all charges still interact as 1/r. The Hamiltonian is the nonrelativistic Coulomb one for all the electrons, with fixed point nuclei, and the energy includes the nuclei's repulsion. A single atom has −2 hartree. The known value, from my own calculation for molecules that are far apart, each with a bond of 0.367 bohr, which is the lowest arrangement that I found, is -2.6711 hartree.

Please follow Dyson and Lenard, or the later form of their argument by Lundholm and Solovej: cut the plane into small pieces, and combine a local uncertainty principle with a local exclusion principle in each. I want the tightest bound that this approach can give.

## Result

The exact value is at least -3.40265. That is below the reference value by 27% of that value's size. The proof may go beyond the method asked for, which alone could give a much weaker bound.

## The claim in Lean 4

```lean
import Mathlib

open MeasureTheory

abbrev Space := EuclideanSpace ℝ (Fin 2)

/-- The charge of each nucleus. -/
noncomputable def Z : ℝ := 1

/-- `ψ` is a normalised state of `N` electrons, of which the first `up` have spin up. -/
def IsState (N up : ℕ) (ψ : (Fin N → Space) → ℝ) : Prop :=
  ContDiff ℝ (⊤ : ℕ∞) ψ ∧ HasCompactSupport ψ ∧
    (∀ i j : Fin N, i ≠ j → (i.val < up ↔ j.val < up) → ∀ x, ψ (x ∘ Equiv.swap i j) = -ψ x) ∧
    ∫ x, ψ x ^ 2 = 1

noncomputable def kinetic {N : ℕ} (ψ : (Fin N → Space) → ℝ) : ℝ :=
  1 / 2 * ∫ x, ∑ i, ∑ k, fderiv ℝ ψ x (Pi.single i (EuclideanSpace.single k 1)) ^ 2

/-- The mean energy of `ψ`, if particles at `x` have the potential energy `V x`. -/
noncomputable def energy {N : ℕ} (V ψ : (Fin N → Space) → ℝ) : ℝ :=
  kinetic ψ + ∫ x, V x * ψ x ^ 2

/-- The Coulomb energy of electrons at `x` and of nuclei, each given as (charge, position). -/
noncomputable def coulomb {N : ℕ} {ι : Type} [Fintype ι] [DecidableEq ι]
    (nucleus : ι → ℝ × Space) (x : Fin N → Space) : ℝ :=
  (∑ i, ∑ j ∈ Finset.Iio i, 1 / ‖x i - x j‖) -
    (∑ i, ∑ a, (nucleus a).1 / ‖x i - (nucleus a).2‖) +
    (∑ a, ∑ b ∈ {a}ᶜ, (nucleus a).1 * (nucleus b).1 / ‖(nucleus a).2 - (nucleus b).2‖) / 2

/-- However many nuclei there are and wherever they lie, the energy per nucleus is at least `bound`
in every state whose electrons don't outweigh their charge. -/
def Claim (bound : ℝ) : Prop :=
  ∀ (K N up : ℕ) (R : Fin K → Space), Function.Injective R → (N : ℝ) ≤ Z * K →
    ∀ ψ, IsState N up ψ → K * bound ≤ energy (coulomb fun a => (Z, R a)) ψ
```

## Numerical facts

These assertions were checked in ball arithmetic. The proof assumes them, as the proposition `Facts` about exact real numbers, with their definitions in the namespace `Numerics`. A body of `...` stands for an array in the certificate.

```python
bits = 128
charge = real(1)
bound = -3.40265

def size(i: Nat) -> Nat: ...
def par(i: Nat) -> Real: ...
ng = size(0)  # Gaussian exponents
nt = size(1)  # types of nucleus, from the most crowded to the most isolated
nb = size(2)  # bins of the distance between two nuclei
nr = size(3)  # rings around a nucleus
nl = size(4)  # resolvents in the exclusion inequality
ny = size(5)  # intervals on which that inequality is checked
nf = size(6)  # intervals of the squared wave number
nc = size(7)  # the most sectors in the coarse check of the overlaps
bb = par(0)  # exclusion: the kinetic energy of one spin is at least bb times the integral of its squared density
eta = par(1)  # kinetic energy set aside for the tips of the most crowded nuclei
eps = par(2)  # nuclear repulsion set aside for them
om = par(3)  # erf(om r) / r is the long-range part of 1 / r
qm = par(4)  # the largest share of an electron that is inside the pieces
zm = par(5)  # the largest value of 2 delta
own0 = par(6)  # an electron with the share q has a self-energy of at most own0 + own1 q + own2 q^2
own1 = par(7)
own2 = par(8)
far = par(9)  # squared distance beyond which the widest Gaussian dominates
gam = 1 + eta
lam = 1 / (4 * bb)
c0 = 2 / sqrt(pi) * om

def al(j: Nat) -> Real: ...
def cf(f: Nat, j: Nat) -> Real: ...
# Rows 0, 1: the potentials of the two spins. Row 2 + 2 s + k: spin s, with the share k qm. Row 6 + t: nuclei of type t.
def fn(p: Nat, q: Nat) -> Nat: ...
def rad(t: Nat) -> Real: ...
def reach(t: Nat) -> Real: ...
def sn(w: Nat) -> Nat: ...
def sc(w: Nat, t: Nat, j: Nat) -> Real: ...
def sx(w: Nat, t: Nat, j: Nat) -> Real: ...
def edge(k: Nat) -> Real: ...
def rn(t: Nat, i: Nat) -> Real: ...
def crowd(t: Nat, u: Nat, k: Nat) -> Real: ...
def bond(t: Nat, u: Nat, k: Nat) -> Real: ...
def sectors(t: Nat, u: Nat, k: Nat) -> Nat: ...
def coarse(t: Nat, u: Nat, k: Nat) -> Nat: ...
def pay(t: Nat) -> Real: ...
def backv(t: Nat, i: Nat) -> Real: ...
def backz(t: Nat, i: Nat) -> Real: ...
def zloc(t: Nat, i: Nat) -> Real: ...
# Within rq(t) of a nucleus of type t, 2 delta is at most zc(t), and an electron's share at most qc(t).
def rank(t: Nat) -> Real: ...
def rq(t: Nat) -> Real: ...
def zc(t: Nat) -> Real: ...
def qc(t: Nat) -> Real: ...
def ups(t: Nat, i: Nat) -> Real: ...
def wave(i: Nat) -> Real: ...
def ls(k: Nat) -> Real: ...
def lb(k: Nat, l: Nat) -> Real: ...
def la(k: Nat, m: Nat, l: Nat) -> Real: ...
def ly(i: Nat) -> Real: ...
def lw(k: Nat) -> Real: ...
def ww(i: Nat, p: Nat) -> Real: ...

assert 0 < charge and bound < 0 and 0 < bb and 0 < eta and 0 < om and 0 < qm and qm < 1 and 1 - qm <= exp(-zm) and 0 <= own0 and 0 <= own1 and 0 <= own2
assert 0 < ng and 0 < nt and 0 < nc and 1 <= far and 0 < al(0) and al(0) <= om ** 2 and all(al(0) <= al(j) for j in range(ng))
tip = gam * charge / eta
assert 0 < rad(0) and 4 * tip * rad(0) <= 1 and 4 * c0 * rad(0) <= 1 and 8 * eta * lam * (600 * pi * tip ** 2 * rad(0)) <= eps and eps <= gam * charge ** 2

# 1. The exclusion inequality along one axis.
def res(l: Nat, y: Real) -> Real:
    return 1 / (1 + ls(l) * y)

def lg(k: Nat, m: Nat, l: Nat) -> Real:
    return la(k, m, l) - la(m, l, k) + (lb(k, l) * ls(k) if m == k else 0) - (bb ** 2 / 3 if k == 0 and m == 0 and l == 0 else 0)

@table(nl + 1, nl + 1, nl)
def lh(k: Nat, m: Nat, l: Nat) -> Real:
    return (lg(k, m, l) if m < nl else lb(k, l)) if k < nl else (lb(m, l) if m < nl else (1.0 if l == 0 else 0))

@table(nl + 1, nl)
def lsum(k: Nat, l: Nat) -> Real:
    return sum(max(abs(lh(k, n, l)), abs(lh(n, k, l))) * (lw(k) / lw(n)) for n in range(nl + 1))

def lmat(a: Real, b: Real, y: Real, k: Nat, m: Nat) -> Real:
    return sum(lh(k, m, l) * res(l, y) for l in range(nl)) - (sum(lsum(k, l) * (res(l, a) + res(l, b) - 2 * res(l, (a + b) / 2)) for l in range(nl)) if k == m else 0)

assert 0 < nl and ls(0) == 0 and ly(0) <= 0 and 1 < ly(ny) and all(0 < lw(k) for k in range(nl + 1)) and all(-1 < ls(k) and all(lb(k, l) == lb(l, k) for l in range(nl)) for k in range(nl))
assert all(all(0 < 1 + ls(l) * ly(i) and 0 < 1 + ls(l) * ly(i + 1) for l in range(nl)) and all(psd(nl + 1, lambda k, m: lmat(ly(i), ly(i + 1), ly(i + e), k, m)) for e in range(2)) for i in range(ny))

# 2. Taylor models for the sum of Gaussians f (d = 0) and for its Fourier transform (d = 1), in the squared variable.
@table(2, ng)
def ex(d: Nat, j: Nat) -> Real:
    return al(j) if d == 0 else 1 / (4 * al(j))

def co(d: Nat, f: Nat, j: Nat) -> Real:
    return cf(f, j) if d == 0 else cf(f, j) * (pi / al(j))

def lin(d: Nat, f: Nat, m: Real, x: Real) -> Real:
    return sum(0 if cf(f, j) == 0 else co(d, f, j) * exp(-ex(d, j) * m) * (1 - ex(d, j) * (x - m)) for j in range(ng))

def err(d: Nat, f: Nat, n: Nat, a: Real, b: Real) -> Real:
    @table(ng)
    def e(j: Nat) -> Real:
        return 0 if cf(f, j) == 0 else co(d, f, j) * exp(-ex(d, j) * ((a + b) / 2))
    h = (b - a) / 2
    return sum(abs(sum(0 if cf(f, j) == 0 else e(j) * ex(d, j) ** (k + 2) for j in range(ng))) * h ** (k + 2) / factorial(k + 2) for k in range(n)) + sum(0 if cf(f, j) == 0 else abs(co(d, f, j)) * exp(-ex(d, j) * a) * (ex(d, j) * h) ** (n + 2) for j in range(ng))

def glo(f: Nat, a: Real, b: Real) -> Real:
    return min(lin(0, f, (a + b) / 2, a), lin(0, f, (a + b) / 2, b)) - err(0, f, 2, a, b)

def ghi(f: Nat, a: Real, b: Real) -> Real:
    return max(lin(0, f, (a + b) / 2, a), lin(0, f, (a + b) / 2, b)) + err(0, f, 2, a, b)

def smooth(s: Real) -> Real:
    return c0 * boys(0, om ** 2 * s)

def coul(k: Real, m: Real, x: Real, y: Real) -> Real:
    return 0 if k == 0 else k * ((3 - x / m) / (2 * sqrt(m)) - smooth(x) if 0 < k else 1 / sqrt(x) - (2 * smooth(m) - smooth(y)))

# u f + v g + w h + k erfc(om r) / r + c is nonnegative for r^2 from a to b if this is 1.
def pos(f: Nat, u: Real, g: Nat, v: Real, h: Nat, w: Real, k: Real, c: Real, a: Real, b: Real, n: Nat) -> Nat:
    m = (a + b) / 2
    return 0 if n == 0 else 1 if abs(u) * err(0, f, 6, a, b) + abs(v) * err(0, g, 6, a, b) + abs(w) * err(0, h, 6, a, b) - c <= min(u * lin(0, f, m, a) + v * lin(0, g, m, a) + w * lin(0, h, m, a) + coul(k, m, a, b), u * lin(0, f, m, b) + v * lin(0, g, m, b) + w * lin(0, h, m, b) + coul(k, m, b, a)) else 0 if pos(f, u, g, v, h, w, k, c, a, m, n - 1) != 1 else pos(f, u, g, v, h, w, k, c, m, b, n - 1)

def rest(d: Nat, f: Nat, s: Real) -> Real:
    return sum(0 if j == d * (ng - 1) else abs(co(d, f, j)) * exp(-ex(d, j) * s) for j in range(ng))

# The same with c = 0, from a to infinity.
def posall(f: Nat, u: Real, g: Nat, v: Real, h: Nat, w: Real, k: Real, a: Real) -> Nat:
    return pos(f, u, g, v, h, w, k, 0, a, far, 200) if abs(u) * rest(0, f, far) + abs(v) * rest(0, g, far) + abs(w) * rest(0, h, far) + abs(k) * exp(-(om ** 2) * far) <= u * lin(0, f, far, far) + v * lin(0, g, far, far) + w * lin(0, h, far, far) else 0

assert all(fn(p, q) == fn(q, p) for p in range(6 + nt) for q in range(6 + nt)) and all(cf(0, j) == 0 for j in range(ng))
assert all(fn(s, 0) == 0 and fn(s, 1) == 0 and fn(s, 2 + 2 * s) == 0 and all(fn(s, 6 + t) == fn(0, 6 + t) and all(fn(2 + 2 * s + k, 6 + t) == fn(2 + k, 6 + t) for k in range(2)) for t in range(nt)) for s in range(2))

# 3. The auxiliary pair potentials, less the price of exclusion, are positive definite.
def corner(p: Nat, q: Nat) -> Real:
    return 2 * bb if p == q and p < 2 else 0

assert wave(0) == 0 and all(al(j) <= al(ng - 1) for j in range(ng)) and all(0 < ww(i, p) for i in range(nf + 1) for p in range(6 + nt))
assert all(psd(6 + nt, lambda p, q: corner(p, q) + lin(1, fn(p, q), (wave(i) + wave(i + 1)) / 2, wave(i + e)) - (sum(err(1, fn(p, n), 6, wave(i), wave(i + 1)) * (ww(i, p) / ww(i, n)) for n in range(6 + nt)) if p == q else 0)) for i in range(nf) for e in range(2))
assert psd(6 + nt, lambda p, q: corner(p, q) + lin(1, fn(p, q), wave(nf), wave(nf)) - (sum(rest(1, fn(p, n), wave(nf)) * (ww(nf, p) / ww(nf, n)) for n in range(6 + nt)) if p == q else 0))

# 4. Pairs of electrons.
assert all(posall(fn(i // 4, 2 + i % 4), -1, 0, 0, 0, 0, 0, 0) == 1 for i in range(8))
assert all(posall(fn(2 + i // 4, 2 + i % 4), -1, fn(i // 4 // 2, 2 + i % 4), 1 - i // 4 % 2 * qm, fn(i % 4 // 2, 2 + i // 4), 1 - i % 4 % 2 * qm, gam, 0) == 1 for i in range(16))

# 5. An electron and a nucleus. The splines are delta (w = 0), the shield against neighbours (w = 1), and a cap on the potential (w = 2).
def sp(w: Nat, t: Nat, k: Nat, r: Real) -> Real:
    return sum(sc(w, t, j) * max(sx(w, t, j) - r, 0) ** k for j in range(sn(w)))

def splo(w: Nat, t: Nat, e: Real, a: Real, b: Real) -> Real:
    return sum(min(e * sc(w, t, j) * max(sx(w, t, j) - a, 0), e * sc(w, t, j) * max(sx(w, t, j) - b, 0)) if b < sx(w, t, j) else min(e * sc(w, t, j), 0) * max(sx(w, t, j) - a, 0) for j in range(sn(w)))

def falls(w: Nat, t: Nat, a: Real, b: Real, n: Nat) -> Nat:
    return 0 if n == 0 else 1 if 0 <= splo(w, t, 1, a, b) else 0 if falls(w, t, a, (a + b) / 2, n - 1) != 1 else falls(w, t, (a + b) / 2, b, n - 1)

assert all(0 < rad(t) and rn(t, 0) == 0 and 2 * reach(t) <= edge(nb) and rad(t) <= rn(t, nr) and all(falls(w, t, 0, rn(t, nr), 70) == 1 and all(sx(w, t, j) <= (rad(t) if w == 0 else reach(t) if w == 1 else rn(t, nr)) for j in range(sn(w))) for w in range(3)) for t in range(nt))

def spare(q: Real, v: Real, p0: Real, p1: Real, s: Real, l0: Real, l1: Real) -> Real:
    return (1 - q) * v + s * (q - l1) / (1 - l0) - (1 - q / qm) * p0 - q / qm * p1 - l1 * (own1 + own2 * q)

def room(t: Nat, a: Real, b: Real) -> Real:
    v = glo(fn(0, 6 + t), a ** 2, b ** 2)
    p0 = ghi(fn(2, 6 + t), a ** 2, b ** 2)
    p1 = ghi(fn(3, 6 + t), a ** 2, b ** 2)
    s = sp(1, t, 2, b)
    l0 = 1 - exp(-(2 * sp(0, t, 3, b)))
    l1 = 1 - exp(-(2 * sp(0, t, 3, a)))
    y = min(spare(l0, v, p0, p1, s, l0, l1), spare(qc(t), v, p0, p1, s, l0, l1)) + gam * charge * smooth(b ** 2) + 3 * splo(0, t, -1, a, b) - (3 * sp(0, t, 2, a)) ** 2 / 2
    return y - gam * charge * (4.5 - 3 * a / rad(0)) / rad(0) if t == 0 else min(a * y, b * y) - (gam * charge - 3 * sp(0, t, 2, b) / 2)

def inside(t: Nat, a: Real, b: Real, n: Nat) -> Nat:
    return 0 if n == 0 else 1 if 0 <= room(t, a, b) else 0 if inside(t, a, (a + b) / 2, n - 1) != 1 else inside(t, (a + b) / 2, b, n - 1)

assert all(0 <= rn(t, i) and rn(t, i) <= rn(t, i + 1) and (reach(t) <= rn(t, i) or inside(t, rn(t, i), rn(t, i + 1), 60) == 1) for i in range(nr) for t in range(nt))
assert all(posall(fn(2 + k, 6 + t), -1, fn(0, 6 + t), 1 - k * qm, 0, 0, -(gam * charge), (reach(t) if k == 0 else rq(t)) ** 2) == 1 for t in range(nt) for k in range(2))

# 6. The price of the overlaps of the pieces.
assert edge(0) == 0 and pay(nt - 1) == 0 and 0 <= zm and all(0 <= edge(k) for k in range(nb + 1))
assert all(0 <= pay(t) and crowd(t + 1, u, nb) == 0 and bond(t, u, nb) == 0 and all(crowd(0, u, k) == 0 and 0 <= crowd(t, u, k) and crowd(t, u + 1, k) <= crowd(t, u, k) for k in range(nb + 1)) for t in range(nt) for u in range(nt))
assert all(0 <= ups(t, i) and pos(fn(0, 6 + t), -2, 0, 0, 0, 0, 0, sp(2, t, 2, rn(t, i + 1)) - exp(zm) * ups(t, i), rn(t, i) ** 2, rn(t, i + 1) ** 2, 200) == 1 for i in range(nr) for t in range(nt))
assert all(posall(fn(0, 6 + t), -1, 0, 0, 0, 0, 0, rn(t, nr) ** 2) == 1 for t in range(nt))

def gap(t: Nat, i: Nat, k: Nat) -> Real:
    return max(edge(k) - rn(t, i + 1), 0)

assert all(rad(t) <= rn(t, i) or 0 <= backv(t, i) and 0 <= backz(t, i) and (2 * sp(0, t, 3, rn(t, i)) <= zloc(t, i) and zloc(t, i) <= zm and zloc(t, i) <= zc(t)) and all(1 < crowd(t, u, k) or 1 < crowd(u, t, k) or (min(2 * sp(0, t, 3, rn(t, i)) * rank(t) / rank(u), 2 * sp(0, u, 3, gap(t, i, k))) <= crowd(t, u, k) * (zloc(t, i) - 2 * sp(0, t, 3, rn(t, i))) and (rq(u) < gap(t, i, k) or zloc(t, i) <= zc(u))) and (t == 0 or sp(2, u, 2, gap(t, i, k)) <= crowd(t, u, k) * backv(t, i) and 2 * sp(0, u, 3, gap(t, i, k)) <= crowd(t, u, k) * backz(t, i)) for u in range(nt) for k in range(nb + 1)) for i in range(nr) for t in range(nt))
assert all(sc(w, 0, j) == 0 for w in range(2) for j in range(sn(w)))

def near(t: Nat, u: Nat, r0: Real, r1: Real, d0: Real, c1: Real) -> Real:
    return max(r0 * rad(u) / rad(t), sqrt(max(d0 - r1, 0) ** 2 + 2 * r0 * d0 * (1 - c1)))

# The overlap at distance r0 to r1 from the nucleus t, which is the nearer one relative to its radius, and at least lo from u, for a bond of d0 to d1 and a cosine of at least c.
def lap(t: Nat, u: Nat, r0: Real, r1: Real, d0: Real, d1: Real, c: Real, lo: Real, s: Real, l: Real, g0: Real, g1: Real) -> Real:
    hi = sqrt(max(d1 - r0, r1 - d0) ** 2 + 2 * r1 * d1 * (1 - c))
    nu = r1 - min(d0 * c, d1 * c)
    return 0 if hi < r0 * rad(u) / rad(t) or reach(u) < lo else max(0, s * (1 - exp(-(2 * sp(0, u, 3, lo)))) + sp(1, u, 2, lo) * l + (g1 * (3 * sp(0, u, 2, hi)) * (nu / hi) if nu < 0 else g0 * (3 * sp(0, u, 2, lo)) * (1 if lo <= nu else nu / lo)))

@table(nt, nr + 1, 4)
def node(t: Nat, i: Nat, w: Nat) -> Real:
    return sp(w, t, 2, rn(t, i)) if w < 3 else 2 * sp(0, t, 3, rn(t, i))

def lapc(t: Nat, u: Nat, k: Nat, i: Nat, c: Real, lo: Real) -> Real:
    return lap(t, u, rn(t, i), rn(t, i + 1), edge(k), edge(k + 1), c, lo, node(t, i, 1), 1 - exp(-node(t, i, 3)), 3 * node(t, i, 0), 3 * node(t, i + 1, 0))

def price(t: Nat, u: Nat, k: Nat, i: Nat, c: Real, c1: Real) -> Real:
    lo = near(t, u, rn(t, i), rn(t, i + 1), edge(k), c1)
    y = lapc(t, u, k, i, c, lo)
    return 0 if y <= 0 else max(0, y * exp(min(zm, node(t, i, 3) + 2 * sp(0, u, 3, lo) + (1 - crowd(t, u, k)) * backz(t, i))) * (node(t, i, 2) + sp(2, u, 2, lo) + (1 - crowd(t, u, k)) * backv(t, i)))

def total(t: Nat, u: Nat, k: Nat, n: Nat) -> Real:
    @table(n + 1)
    def c(l: Nat) -> Real:
        return cos(l * pi / n)
    return sum(0 if rad(t) <= rn(t, i) else sum(price(t, u, k, i, c(l + 1), c(l)) for l in range(n)) * ((rn(t, i + 1) ** 2 - rn(t, i) ** 2) * (pi / n)) for i in range(nr))

assert all(1 < crowd(t, u, k) or 1 < crowd(u, t, k) or 0 <= bond(t, u, k) and (t == 0 or rad(t) + reach(u) <= edge(k) or 0 < sectors(t, u, k) and total(t, u, k, sectors(t, u, k)) <= bond(t, u, k) and all(rad(t) <= rn(t, i) or all(lapc(t, u, k, i, cos((l + 1) * pi / (coarse(t, u, k) + 1)), near(t, u, rn(t, i), rn(t, i + 1), edge(k), cos(l * pi / (coarse(t, u, k) + 1)))) <= crowd(t, u, k) * ups(t, i) for l in range(coarse(t, u, k) + 1)) for i in range(nr))) for k in range(nb) for t in range(nt) for u in range(nt))

# 7. Pairs of nuclei.
def due(t: Nat, u: Nat, k: Nat) -> Real:
    return 2 * lam * bond(t, u, k) + pay(t) * min(1, crowd(t + 1, u, k))

assert all(t < u or 1 < crowd(t, u, k) or 1 < crowd(u, t, k) or pos(fn(6 + t, 6 + u), -1, 0, 0, 0, 0, gam * charge ** 2 - eps, -(due(t, u, k) + due(u, t, k)), edge(k) ** 2, edge(k + 1) ** 2, 200) == 1 for k in range(nb) for t in range(nt) for u in range(nt))
assert all(t < u or posall(fn(6 + t, 6 + u), -1, 0, 0, 0, 0, gam * charge ** 2 - eps, edge(nb) ** 2) == 1 for u in range(nt) for t in range(nt))

# 8. The self-energies.
def peak(p: Nat, q: Nat) -> Real:
    return sum(cf(fn(p, q), j) for j in range(ng))

def noise(f: Nat) -> Real:
    return lam * sum(cf(f, i) * cf(f, j) * (pi / (al(i) + al(j))) for i in range(ng) for j in range(ng)) / qm ** 2

assert all((peak(2 + 2 * s, 2 + 2 * s) + gam * c0) / 2 <= own0 and (peak(2 + 2 * s, 2 + 2 * s + 1) - peak(2 + 2 * s, 2 + 2 * s)) / qm + noise(fn(s, 2 + 2 * s + 1)) <= own1 and (peak(2 + 2 * s, 2 + 2 * s) - 2 * peak(2 + 2 * s, 2 + 2 * s + 1) + peak(2 + 2 * s + 1, 2 + 2 * s + 1)) / (2 * qm ** 2) - noise(fn(s, 2 + 2 * s + 1)) <= own2 for s in range(2))
assert all(charge * own0 + (peak(6 + t, 6 + t) + gam * charge ** 2 * c0) / 2 - pay(t) <= -(gam * bound) for t in range(nt))

# 9. An electron just outside a small piece, where its share is limited.
assert all(0 < rq(t) and 0 <= zc(t) and 0 < qc(t) and 1 - qc(t) <= exp(-zc(t)) and pos(fn(2, 6 + t), qc(t) / qm - 1, fn(3, 6 + t), -(qc(t) / qm), fn(0, 6 + t), 1 - qc(t), -(gam * charge), 0, reach(t) ** 2, rq(t) ** 2, 200) == 1 for t in range(nt))
assert all(reach(t) <= rq(t) and 0 < rank(t) and rad(t) <= reach(t) and reach(t) <= rn(t, nr) and reach(0) <= rad(0) for t in range(nt))
```

The certificate's arrays, by value or by size: size = [49, 9, 297, 450, 17, 80000, 5210, 58]; par: 10; al: 49; cf: 82 × 49; fn: 15 × 15; rad: 9; sn = [20, 20, 18]; sc: 3 × 9 × 20; sx: 3 × 9 × 20; edge: 298; rn: 9 × 451; crowd: 10 × 10 × 298; bond: 9 × 9 × 298; sectors: 9 × 9 × 298; zloc: 9 × 450; reach = [1.6067857698668562e-11, 0.003, 0.5, 0.5, 0.5, 0.5, 0.5, 0.5, 0.5]; rank: 9; rq = [0.05000000001606786, 0.053000000000000005, 0.5005, 0.5005, 0.5005, 0.5005, 0.5005, 0.5005, 0.5005]; zc: 9; qc: 9; pay: 9; backv: 9 × 450; backz: 9 × 450; ups: 9 × 450; wave: 5211; ww: 5211 × 15; ls: 17; lb: 17 × 17; la: 17 × 17 × 17; ly: 80001; lw: 18; coarse: 9 × 9 × 298.

## Proof

Comments that start with `-->` or `/->` are Lean's own output: what is new in the first goal and its hypotheses before the next tactic, apart from very long entries. In them, … is a subterm that hasn't changed since that goal or hypothesis was last shown.

```lean
/-! ## Exclusion for finitely many orbitals: two sums of squares, one along each axis -/
noncomputable section
namespace DL
open Matrix

/-- Continuous with compact support. -/
structure CC {X : Type} [TopologicalSpace X] (f : X → ℝ) : Prop where
  c : Continuous f
  s : HasCompactSupport f

section
variable {X Y : Type} [TopologicalSpace X] [TopologicalSpace Y] {f g : X → ℝ}
lemma CC.mul (h : CC f) (hg : Continuous g) : CC fun x => f x * g x := ⟨h.c.mul hg, h.s.mul_right⟩
lemma CC.mull (h : CC f) (hg : Continuous g) : CC fun x => g x * f x := ⟨hg.mul h.c, h.s.mul_left⟩
lemma CC.add (h : CC f) (hg : CC g) : CC fun x => f x + g x := ⟨h.c.add hg.c, h.s.add hg.s⟩
lemma CC.sq (h : CC f) : CC fun x => f x ^ 2 := by simpa [pow_two] using h.mul h.c
lemma CC.sum {ι : Type} (s : Finset ι) {f : ι → X → ℝ} (h : ∀ i, CC (f i)) :
    CC fun x => ∑ i ∈ s, f i x := …  -- left out, as it's much like another proof
lemma CC.int [MeasurableSpace X] [OpensMeasurableSpace X] {μ : Measure X}
    [IsFiniteMeasureOnCompacts μ] (h : CC f) : Integrable f μ :=
  h.c.integrable_of_hasCompactSupport h.s
lemma CC.right [T2Space Y] {f : X × Y → ℝ} (h : CC f) (x : X) : CC fun y => f (x, y) :=
  ⟨h.c.comp (by fun_prop), HasCompactSupport.intro (h.s.image continuous_snd) fun y hy =>
    image_eq_zero_of_notMem_tsupport fun hh => hy ⟨_, hh, rfl⟩⟩
lemma CC.homeo (h : CC f) (e : Y ≃ₜ X) : CC fun y => f (e y) :=
  ⟨h.c.comp e.continuous, h.s.comp_homeomorph e⟩
lemma CC.swap {f : X × Y → ℝ} (h : CC f) : CC fun p : Y × X => f (p.2, p.1) :=
  h.homeo (Homeomorph.prodComm Y X)
end

section
variable {X Y : Type} [NormedAddCommGroup X] [NormedAddCommGroup Y] [MeasurableSpace Y] [BorelSpace Y]
  [SecondCountableTopology Y] {μ : Measure Y} {e : Y → ℝ}

lemma CC.dom {f : X × Y → ℝ} (h : CC f) (he : LocallyIntegrable e μ) :
    ∃ b : Y → ℝ, Integrable b μ ∧ ∀ x y, ‖e y * f (x, y)‖ ≤ b y := by
  obtain ⟨C, hC⟩ := h.s.exists_bound_of_continuous h.c
  --> C : ℝ;  hC : ∀ (x : X × Y), ‖f x‖ ≤ C
  have hK := h.s.image continuous_snd
  --> hK : IsCompact (Prod.snd '' tsupport f)
  refine ⟨(Prod.snd '' tsupport f).indicator fun y => ‖e y‖ * C,
    (integrable_indicator_iff hK.measurableSet).2 ((he.integrableOn_isCompact hK).norm.mul_const C), fun x y => ?_⟩
  --> x : X;  y : Y  ⊢ ‖e y * f (x, y)‖ ≤ (Prod.snd '' tsupport f).indicator (fun y => ‖e y‖ * C) y
  by_cases hy : y ∈ Prod.snd '' tsupport f
  --> hy : y ∈ Prod.snd '' tsupport f
  · rw [Set.indicator_of_mem hy, norm_mul]; gcongr; /-> ⊢ ‖f (x, y)‖ ≤ C -/ exact hC _
  --> hy : y ∉ Prod.snd '' tsupport f
  · rw [Set.indicator_of_notMem hy, image_eq_zero_of_notMem_tsupport (f := f) fun hh => hy ⟨_, hh, rfl⟩]; /-> ⊢ ‖e y * 0‖ ≤ 0 -/ simp

lemma CC.intl {f : Y → ℝ} (h : CC f) (he : LocallyIntegrable e μ) : Integrable (fun y => e y * f y) μ :=
  he.integrable_smul_right_of_hasCompactSupport h.c h.s

lemma CC.par {f : X × Y → ℝ} (h : CC f) (he : LocallyIntegrable e μ) :
    CC fun x => ∫ y, e y * f (x, y) ∂μ := by
  obtain ⟨b, hb, hb'⟩ := h.dom he
  --> b : Y → ℝ;  hb : Integrable b μ;  hb' : ∀ (x : X) (y : Y), ‖e y * f (x, y)‖ ≤ b y
  refine ⟨continuous_of_dominated (fun x => ((h.right x).intl he).1) (fun x => ae_of_all _ (hb' x)) hb
    (ae_of_all _ fun y => continuous_const.mul (h.swap.right y).c),
    HasCompactSupport.intro (h.s.image continuous_fst) fun x hx => ?_⟩
  --> x : X;  hx : x ∉ Prod.fst '' tsupport f  ⊢ ∫ (y : Y), e y * f (x, y) ∂μ = 0
  have : ∀ y, f (x, y) = 0 := fun y => image_eq_zero_of_notMem_tsupport fun hh => hx ⟨_, hh, rfl⟩
  simp [this]

lemma CC.par1 [IsLocallyFiniteMeasure μ] {f : X × Y → ℝ} (h : CC f) : CC fun x => ∫ y, f (x, y) ∂μ := by
  simpa using h.par (μ := μ) (locallyIntegrable_const 1)

lemma CC.der {f f' : ℝ × Y → ℝ} (h : CC f) (h' : CC f') (he : LocallyIntegrable e μ)
    (hd : ∀ x y, HasDerivAt (fun x => f (x, y)) (f' (x, y)) x) (x : ℝ) :
    HasDerivAt (fun x => ∫ y, e y * f (x, y) ∂μ) (∫ y, e y * f' (x, y) ∂μ) x := by
  obtain ⟨b, hb, hb'⟩ := h'.dom he
  --> b : Y → ℝ;  hb : Integrable b μ;  hb' : ∀ (x : ℝ) (y : Y), ‖e y * f' (x, y)‖ ≤ b y
  exact (hasDerivAt_integral_of_dominated_loc_of_deriv_le (F' := fun x y => e y * f' (x, y)) Filter.univ_mem
    (.of_forall fun x => ((h.right x).intl he).1) ((h.right x).intl he) ((h'.right x).intl he).1
    (ae_of_all _ fun y x _ => hb' x y) hb (ae_of_all _ fun y x _ => (hd x y).const_mul _)).2
end

lemma ftc_le {g g' t : ℝ → ℝ} {a b : ℝ} (hab : a ≤ b) (hg : ∀ x ∈ Set.Icc a b, HasDerivAt g (g' x) x)
    (ht : Continuous t) (h : ∀ x ∈ Set.Icc a b, g' x ≤ t x) : g b - g a ≤ ∫ x in a..b, t x :=
  intervalIntegral.sub_le_integral_of_hasDeriv_right_of_le hab
    (fun x hx => (hg x hx).continuousAt.continuousWithinAt)
    (fun x hx => (hg x (Set.Ioo_subset_Icc_self hx)).hasDerivWithinAt) ht.integrableOn_Icc
    fun x hx => h x (Set.Ioo_subset_Icc_self hx)

lemma whole {f : ℝ → ℝ} {A : ℝ} (h : ∀ x, A ≤ |x| → f x = 0) : ∫ x in -A..A, f x = ∫ x, f x := by
  refine intervalIntegral.integral_eq_integral_of_support_subset fun x hx => ?_
  --> x : ℝ;  hx : x ∈ Function.support f  ⊢ x ∈ Set.Ioc (-A) A
  have := abs_lt.1 (not_le.1 (mt (h x) hx))
  --> this : -A < x ∧ x < A
  exact ⟨this.1, this.2.le⟩

/-- A certificate for the constant `c` of the matrix inequality along the first axis. -/
structure Cert (c : ℝ) where
  n : ℕ
  s : Fin n → ℝ
  b : Fin n → Fin n → ℝ
  G : Fin n → Fin n → Fin n → ℝ
  o : Fin n
  hs : ∀ k, -1 < s k
  ho : s o = 0
  hb : ∀ k l, b k l = b l k
  hG : ∀ τ : Fin n → Fin n → Fin n → ℝ, (∀ k m l, τ k m l = τ m l k) →
    ∑ k, ∑ m, ∑ l, G k m l * τ k m l = ∑ k, ∑ l, b k l * (s k * τ k k l) - c * τ o o o
  pos : ∀ y : ℝ, 0 ≤ y → y ≤ 1 → ∀ z : Fin n → ℝ,
    (∑ k, (∑ l, b k l * (1 + s l * y)⁻¹) * z k) ^ 2 ≤ ∑ k, ∑ m, ∑ l, G k m l * ((1 + s l * y)⁻¹ * (z k * z m))

section
variable {ι : Type} [Fintype ι] [DecidableEq ι]

lemma res_unit {M : Matrix ι ι ℝ} (h0 : M.PosSemidef) (h1 : (1 - M).PosSemidef) {s : ℝ} (hs : -1 < s) :
    IsUnit (1 + s • M) := by
  apply PosDef.isUnit
  --> ⊢ (1 + s • M).PosDef
  rcases le_total 0 s with h | h
  --> h : 0 ≤ s
  · exact PosDef.one.add_posSemidef (h0.smul h)
  --> h : s ≤ 0
  · rw [show 1 + s • M = (1 + s) • (1 : Matrix ι ι ℝ) + (-s) • (1 - M) by module]
    --> ⊢ ((1 + s) • 1 + -s • (1 - M)).PosDef
    exact (PosDef.one.smul (by linarith)).add_posSemidef (h1.smul (by linarith))

lemma psd_symm {M : Matrix ι ι ℝ} (h : M.PosSemidef) : Mᵀ = M := by simpa using h.1.eq

lemma dot_mul (X Y : Matrix ι ι ℝ) (u : ι → ℝ) : u ⬝ᵥ (Xᵀ * Y) *ᵥ u = ∑ j, (X *ᵥ u) j * (Y *ᵥ u) j := by
  rw [← mulVec_mulVec, dotProduct_mulVec, vecMul_transpose]; /-> ⊢ X *ᵥ u ⬝ᵥ Y *ᵥ u = ∑ j, (X *ᵥ u) j * (Y *ᵥ u) j -/ rfl

open MatrixOrder in
lemma alg {c : ℝ} (C : Cert c) {M P B : Matrix ι ι ℝ} (h0 : M.PosSemidef) (h1 : (1 - M).PosSemidef)
    (hP : P.PosSemidef) (R : Fin C.n → Matrix ι ι ℝ) (hR : ∀ k, R k * (1 + C.s k • M) = 1)
    (hT : ∀ k, (R k)ᵀ = R k) (hB : B = ∑ k, ∑ l, C.b k l • (R k * P * R l)) :
    c * (P * P * P).trace + (Bᵀ * P * B).trace ≤
      ∑ k, ∑ l, C.b k l * (C.s k * ((P * R k) * (P * R k) * (P * R l)).trace) := by
  obtain ⟨S, hS⟩ := CStarAlgebra.nonneg_iff_eq_star_mul_self.1 hP.nonneg
  --> S : Matrix ι ι ℝ;  hS : P = star S * S
  replace hS : Sᵀ * S = P := by rw [hS]; /-> ⊢ Sᵀ * S = star S * S -/ rfl
  have hS' (X : Matrix ι ι ℝ) : Sᵀ * (S * X) = P * X := by rw [← mul_assoc, hS]
  have e := C.hG (fun k m l => ((P * R k) * (P * R m) * (P * R l)).trace) fun k m l => (trace_mul_cycle _ _ _).symm
  --> e : ∑ k, ∑ m, ∑ l, C.G k m l * (P * R k * (P * R m) * (P * R l)).trace = ∑ k, ∑ l, C.b k l * (C.s k * (P * R k * (P * R k) * (P * R l)).trace) - c * (P * R C.o * (P * R C.o) * (P * R C.o)).trace
  have ho : R C.o = 1 := by simpa [C.ho] using hR C.o
  simp only [ho, mul_one] at e
  --> e : … = … - c * (P * P * P).trace
  suffices (Bᵀ * P * B).trace ≤ (∑ k, ∑ m, ∑ l, C.G k m l • ((P * R k) * (P * R m) * (P * R l))).trace by
    --> this : (Bᵀ * P * B).trace ≤ (∑ k, ∑ m, ∑ l, C.G k m l • (P * R k * (P * R m) * (P * R l))).trace
    simp only [trace_sum, trace_smul, smul_eq_mul] at this; /-> this : (Bᵀ * P * B).trace ≤ ∑ x, ∑ x_1, ∑ x_2, C.G x x_1 x_2 * (P * R x * (P * R x_1) * (P * R x_2)).trace -/ linarith
  have tr (X : Matrix ι ι ℝ) : X.trace = ∑ i, ⇑(h0.1.eigenvectorBasis i) ⬝ᵥ X *ᵥ ⇑(h0.1.eigenvectorBasis i) := by
    have : X.trace = (star (h0.1.eigenvectorUnitary : Matrix ι ι ℝ) * (X * h0.1.eigenvectorUnitary)).trace := by
      rw [trace_mul_comm, mul_assoc]; /-> ⊢ X.trace = (X * (↑⋯.eigenvectorUnitary * star ↑⋯.eigenvectorUnitary)).trace -/ simp
    rw [this]; /-> ⊢ (star ↑⋯.eigenvectorUnitary * (X * ↑⋯.eigenvectorUnitary)).trace = … -/ rfl
  rw [tr, tr]
  --> ⊢ ∑ i, (⋯.eigenvectorBasis i).ofLp ⬝ᵥ (Bᵀ * P * B) *ᵥ (⋯.eigenvectorBasis i).ofLp ≤ ∑ i, (⋯.eigenvectorBasis i).ofLp ⬝ᵥ … *ᵥ (⋯.eigenvectorBasis i).ofLp
  refine Finset.sum_le_sum fun i _ => ?_
  --> i : ι;  x✝ : i ∈ Finset.univ
  --> ⊢ (⋯.eigenvectorBasis i).ofLp ⬝ᵥ (Bᵀ * P * B) *ᵥ (⋯.eigenvectorBasis i).ofLp ≤ (⋯.eigenvectorBasis i).ofLp ⬝ᵥ (∑ k, ∑ m, ∑ l, C.G k m l • (P * R k * (P * R m) * (P * R l))) *ᵥ (⋯.eigenvectorBasis i).ofLp
  have hu := h0.1.mulVec_eigenvectorBasis i
  --> hu : M *ᵥ (⋯.eigenvectorBasis i).ofLp = ⋯.eigenvalues i • (⋯.eigenvectorBasis i).ofLp
  have y0 := h0.eigenvalues_nonneg i
  --> y0 : 0 ≤ ⋯.eigenvalues i
  have uu : ⇑(h0.1.eigenvectorBasis i) ⬝ᵥ ⇑(h0.1.eigenvectorBasis i) = 1 := h0.1.eigenvectorBasis.inner_eq_one i
  generalize (h0.1.eigenvectorBasis i).ofLp = u at *
  --> u : (i : ι) → (fun x => ℝ) i;  hu : M *ᵥ u = ⋯.eigenvalues i • u;  uu : u ⬝ᵥ u = 1
  --> ⊢ u ⬝ᵥ (Bᵀ * P * B) *ᵥ u ≤ u ⬝ᵥ (∑ k, ∑ m, ∑ l, C.G k m l • (P * R k * (P * R m) * (P * R l))) *ᵥ u
  generalize h0.1.eigenvalues i = y at *
  --> y : ℝ;  y0 : 0 ≤ y;  hu : M *ᵥ u = y • u
  have y1 : y ≤ 1 := by simpa [sub_mulVec, hu, uu] using h1.dotProduct_mulVec_nonneg u
  have ru (l) : R l *ᵥ u = (1 + C.s l * y)⁻¹ • u := by
    have h : (1 + C.s l * y) • R l *ᵥ u = u := by
      have := congrArg (· *ᵥ u) (hR l)
      --> this : (R l * (1 + C.s l • M)) *ᵥ u = 1 *ᵥ u
      simpa [← mulVec_mulVec, add_mulVec, smul_mulVec, hu, mulVec_add, mulVec_smul, add_smul, mul_smul] using this
    refine (eq_inv_smul_iff₀ fun h0 => ?_).2 h
    --> h0 : 1 + C.s l * y = 0  ⊢ False
    rw [h0, zero_smul] at h; /-> h : 0 = u -/ simp [← h] at uu
  have rx (X : Matrix ι ι ℝ) (l) : (X * R l) *ᵥ u = (1 + C.s l * y)⁻¹ • X *ᵥ u := by
    rw [← mulVec_mulVec, ru, mulVec_smul]
  have e1 : Bᵀ * P * B = (S * B)ᵀ * (S * B) := by simp [mul_assoc, hS']
  have e2 (k m l) : (P * R k) * (P * R m) * (P * R l) = ((S * R k * P)ᵀ * (S * R m * P)) * R l := by
    simp [mul_assoc, hS', hT, psd_symm hP]
  have := Finset.sum_le_sum fun j (_ : j ∈ Finset.univ) => C.pos y y0 y1 fun k => ((S * R k * P) *ᵥ u) j
  --> this : ∑ i, (∑ k, (∑ l, C.b k l * (1 + C.s l * y)⁻¹) * ((S * R k * P) *ᵥ u) i) ^ 2 ≤ ∑ i, ∑ k, ∑ m, ∑ l, C.G k m l * ((1 + C.s l * y)⁻¹ * (((S * R k * P) *ᵥ u) i * ((S * R m * P) *ᵥ u) i))
  refine le_trans (le_of_eq ?_) (this.trans (le_of_eq ?_))
  --> ⊢ u ⬝ᵥ (Bᵀ * P * B) *ᵥ u = ∑ i, (∑ k, (∑ l, C.b k l * (1 + C.s l * y)⁻¹) * ((S * R k * P) *ᵥ u) i) ^ 2
  · rw [e1, dot_mul]
    --> ⊢ ∑ j, ((S * B) *ᵥ u) j * ((S * B) *ᵥ u) j = …
    simp only [← pow_two, hB, Finset.mul_sum, mul_smul_comm, ← mul_assoc, sum_mulVec, smul_mulVec, rx,
      Finset.sum_apply, Pi.smul_apply, smul_eq_mul, Finset.sum_mul]
  --> ⊢ ∑ i, ∑ k, ∑ m, ∑ l, C.G k m l * ((1 + C.s l * y)⁻¹ * (((S * R k * P) *ᵥ u) i * ((S * R m * P) *ᵥ u) i)) = …
  · simp only [e2, sum_mulVec, smul_mulVec, rx, dotProduct_sum, dotProduct_smul, dot_mul, smul_eq_mul, Finset.mul_sum]
    --> ⊢ … = ∑ x, ∑ x_1, ∑ x_2, ∑ i, C.G x x_1 x_2 * ((1 + C.s x_2 * y)⁻¹ * (((S * R x * P) *ᵥ u) i * ((S * R x_1 * P) *ᵥ u) i))
    rw [Finset.sum_comm]; refine Finset.sum_congr rfl fun k _ => ?_
    --> k : Fin C.n;  x✝ : k ∈ Finset.univ
    --> ⊢ ∑ x, ∑ m, ∑ l, C.G k m l * ((1 + C.s l * y)⁻¹ * (((S * R k * P) *ᵥ u) x * ((S * R m * P) *ᵥ u) x)) = ∑ x, ∑ x_1, ∑ i, C.G k x x_1 * ((1 + C.s x_1 * y)⁻¹ * (((S * R k * P) *ᵥ u) i * ((S * R x * P) *ᵥ u) i))
    rw [Finset.sum_comm]; refine Finset.sum_congr rfl fun m _ => ?_
    --> m : Fin C.n;  x✝ : m ∈ Finset.univ
    --> ⊢ ∑ x, … = ∑ x, ∑ i, C.G k m x * ((1 + C.s x * y)⁻¹ * (((S * R k * P) *ᵥ u) i * ((S * R m * P) *ᵥ u) i))
    rw [Finset.sum_comm]

open scoped Matrix.Norms.Operator

/-- Entrywise derivative of a matrix. -/
def MD (F : ℝ → Matrix ι ι ℝ) (F' : Matrix ι ι ℝ) (x : ℝ) : Prop := ∀ i j, HasDerivAt (fun x => F x i j) (F' i j) x

variable {F H : ℝ → Matrix ι ι ℝ} {F' H' : Matrix ι ι ℝ} {x : ℝ}
lemma MD.mul (h : MD F F' x) (k : MD H H' x) : MD (fun x => F x * H x) (F' * H x + F x * H') x := fun i j => by
  --> ⊢ HasDerivAt (fun x => (fun x => F x * H x) x i j) ((F' * H x + F x * H') i j) x
  simp only [mul_apply, Matrix.add_apply, ← Finset.sum_add_distrib]
  --> ⊢ HasDerivAt (fun x => ∑ j_1, F x i j_1 * H x j_1 j) (∑ x_1, (F' i x_1 * H x x_1 j + F x i x_1 * H' x_1 j)) x
  exact HasDerivAt.fun_sum fun l _ => (h i l).mul (k l j)
lemma MD.tr (h : MD F F' x) : HasDerivAt (fun x => (F x).trace) F'.trace x := HasDerivAt.fun_sum fun l _ => h l l
lemma MD.inv (h : MD F F' x) (hu : IsUnit (F x)) : MD (fun x => (F x)⁻¹) (-((F x)⁻¹ * F' * (F x)⁻¹)) x := by
  have h1 : HasDerivAt F F' x := hasDerivAt_pi.2 fun i => hasDerivAt_pi.2 (h i)
  obtain ⟨u, hu⟩ := hu
  --> u : (Matrix ι ι ℝ)ˣ;  hu : ↑u = F x
  have h2 := (hasFDerivAt_ringInverse (𝕜 := ℝ) u).comp_hasDerivAt_of_eq x h1 hu
  --> h2 : HasDerivAt (Ring.inverse ∘ F) ((-((ContinuousLinearMap.mulLeftRight ℝ (Matrix ι ι ℝ)) ↑u⁻¹) ↑u⁻¹) F') x
  intro i j
  --> i j : ι  ⊢ HasDerivAt (fun x => (fun x => (F x)⁻¹) x i j) ((-((F x)⁻¹ * F' * (F x)⁻¹)) i j) x
  have h3 := (LinearMap.toContinuousLinearMap (entryLinearMap ℝ ℝ i j)).hasFDerivAt.comp_hasDerivAt x h2
  --> h3 : HasDerivAt (⇑(LinearMap.toContinuousLinearMap (entryLinearMap ℝ ℝ i j)) ∘ Ring.inverse ∘ F) ((LinearMap.toContinuousLinearMap (entryLinearMap ℝ ℝ i j)) ((-((ContinuousLinearMap.mulLeftRight ℝ (Matrix ι ι ℝ)) ↑u⁻¹) ↑u⁻¹) F')) x
  simp [Function.comp_def, ← nonsing_inv_eq_ringInverse, hu] at h3
  --> h3 : HasDerivAt (fun x => (F x)⁻¹ i j) (… (-((F x)⁻¹ * F' * (F x)⁻¹))) x
  exact h3

lemma xstep {c A : ℝ} (C : Cert c) (hA : 0 ≤ A) {M P P' : ℝ → Matrix ι ι ℝ} {t : ℝ → ℝ} (ht : Continuous t)
    (dM : ∀ x, MD M (P x) x) (dP : ∀ x, MD P (P' x) x) (hP : ∀ x, (P x).PosSemidef)
    (hM : ∀ x ∈ Set.Icc (-A) A, (M x).PosSemidef ∧ (1 - M x).PosSemidef) (p0 : P (-A) = 0) (p1 : P A = 0)
    (h : ∀ x (B : Matrix ι ι ℝ), Bᵀ = B → (B * P' x).trace - (Bᵀ * P x * B).trace - c * (P x * P x * P x).trace ≤ t x) :
    0 ≤ ∫ x in -A..A, t x := by
  obtain ⟨R, hR⟩ : ∃ R : Fin C.n → ℝ → Matrix ι ι ℝ, R = fun k x => (1 + C.s k • M x)⁻¹ := ⟨_, rfl⟩
  have dR (k x) (hx : x ∈ Set.Icc (-A) A) : MD (R k) (-(R k x * (C.s k • P x) * R k x)) x := by
    rw [hR]
    --> ⊢ MD ((fun k x => (1 + C.s k • M x)⁻¹) k) (-((fun k x => (1 + C.s k • M x)⁻¹) k x * C.s k • P x * (fun k x => (1 + C.s k • M x)⁻¹) k x)) x
    exact MD.inv (F := fun x => 1 + C.s k • M x) (fun i j => ((dM x i j).const_mul _).const_add _)
      (res_unit (hM x hx).1 (hM x hx).2 (C.hs k))
  have := ftc_le (by linarith : -A ≤ A) (fun x hx => (HasDerivAt.fun_sum fun k (_ : k ∈ Finset.univ) =>
    HasDerivAt.fun_sum fun l (_ : l ∈ Finset.univ) =>
      (((dP x).mul (dR k x hx)).mul ((dP x).mul (dR l x hx))).tr.const_mul (C.b k l)).div_const 2) ht ?_
  --> this : (∑ i, ∑ i_1, C.b i i_1 * (P A * R i A * (P A * R i_1 A)).trace) / 2 - (∑ i, ∑ i_1, C.b i i_1 * (P (-A) * R i (-A) * (P (-A) * R i_1 (-A))).trace) / 2 ≤ ∫ (x : ℝ) in -A..A, t x
  · simpa [p0, p1] using this
  --> ⊢ ∀ x ∈ Set.Icc (-A) A, (∑ i, ∑ i_1, C.b i i_1 * ((P' x * R i x + P x * -(R i x * C.s i • P x * R i x)) * (P x * R i_1 x) + P x * R i x * (P' x * R i_1 x + P x * -(R i_1 x * C.s i_1 • P x * R i_1 x))).trace) / 2 ≤ t x
  intro x hx
  --> x : ℝ;  hx : x ∈ Set.Icc (-A) A
  have hT (k) : (R k x)ᵀ = R k x := by simp [hR, transpose_nonsing_inv, psd_symm (hM x hx).1]
  have h1 := alg C (hM x hx).1 (hM x hx).2 (hP x) (fun k => R k x) (fun k => by
    --> k : Fin C.n  ⊢ R k x * (1 + C.s k • M x) = 1
    rw [hR]; exact nonsing_inv_mul _ ((isUnit_iff_isUnit_det _).1 (res_unit (hM x hx).1 (hM x hx).2 (C.hs k)))) hT rfl
  --> h1 : c * (P x * P x * P x).trace + ((∑ k, ∑ l, C.b k l • (R k x * P x * R l x))ᵀ * P x * ∑ k, ∑ l, C.b k l • (R k x * P x * R l x)).trace ≤ ∑ k, ∑ l, C.b k l * (C.s k * (P x * R k x * (P x * R k x) * (P x * R l x)).trace)
  have h2 := h x (∑ k, ∑ l, C.b k l • (R k x * P x * R l x)) (by
    --> ⊢ (∑ k, ∑ l, C.b k l • (R k x * P x * R l x))ᵀ = ∑ k, ∑ l, C.b k l • (R k x * P x * R l x)
    simp only [transpose_sum, transpose_smul, transpose_mul, hT, psd_symm (hP x), mul_assoc]
    --> ⊢ ∑ x_1, ∑ i, C.b x_1 i • (R i x * (P x * R x_1 x)) = ∑ x_1, ∑ x_2, C.b x_1 x_2 • (R x_1 x * (P x * R x_2 x))
    rw [Finset.sum_comm]; /-> ⊢ ∑ y, ∑ x_1, C.b x_1 y • (R y x * (P x * R x_1 x)) = ∑ x_1, ∑ x_2, C.b x_1 x_2 • (R x_1 x * (P x * R x_2 x)) -/ simp only [C.hb])
  --> h2 : ((∑ k, ∑ l, C.b k l • (R k x * P x * R l x)) * P' x).trace - ((∑ k, ∑ l, C.b k l • (R k x * P x * R l x))ᵀ * P x * ∑ k, ∑ l, C.b k l • (R k x * P x * R l x)).trace - c * (P x * P x * P x).trace ≤ t x
  have sy (X Y : Fin C.n → Matrix ι ι ℝ) : (∑ k, ∑ l, C.b k l * (X k * Y l + Y k * X l).trace) / 2 =
      ∑ k, ∑ l, C.b k l * (X k * Y l).trace := by
    simp only [trace_add, mul_add, Finset.sum_add_distrib]
    --> ⊢ (∑ x, ∑ x_1, C.b x x_1 * (X x * Y x_1).trace + ∑ x, ∑ x_1, C.b x x_1 * (Y x * X x_1).trace) / 2 = ∑ x, ∑ x_1, C.b x x_1 * (X x * Y x_1).trace
    rw [Finset.sum_comm (f := fun k l => C.b k l * (Y k * X l).trace)]
    --> ⊢ (… + ∑ y, ∑ x, C.b x y * (Y x * X y).trace) / 2 = …
    simp only [trace_mul_comm (Y _), C.hb]; /-> ⊢ (… + …) / 2 = ∑ x, ∑ x_1, C.b x x_1 * (X x * Y x_1).trace -/ ring
  rw [sy]
  --> ⊢ ∑ k, ∑ l, C.b k l * ((P' x * R k x + P x * -(R k x * C.s k • P x * R k x)) * (P x * R l x)).trace ≤ t x
  have e (k l) : C.b k l * ((P' x * R k x + P x * -(R k x * (C.s k • P x) * R k x)) * (P x * R l x)).trace =
      ((C.b k l • (R k x * P x * R l x)) * P' x).trace -
        C.b k l * (C.s k * ((P x * R k x) * (P x * R k x) * (P x * R l x)).trace) := by
    rw [trace_mul_comm _ (P' x)]; simp [add_mul, mul_assoc]; /-> ⊢ C.b k l * ((P' x * (R k x * (P x * R l x))).trace + -(C.s k * (P x * (R k x * (P x * (R k x * (P x * R l x))))).trace)) = C.b k l * (P' x * (R k x * (P x * R l x))).trace - C.b k l * (C.s k * (P x * (R k x * (P x * (R k x * (P x * R l x))))).trace) -/ ring
  simp only [e, Finset.sum_sub_distrib, ← trace_sum, ← Finset.sum_mul]
  --> ⊢ ((∑ i, ∑ i_1, C.b i i_1 • (R i x * P x * R i_1 x)) * P' x).trace - ∑ x_1, ∑ x_2, C.b x_1 x_2 * (C.s x_1 * (P x * R x_1 x * (P x * R x_1 x) * (P x * R x_2 x)).trace) ≤ t x
  linarith

/-- The matrix of overlaps. -/
def gram {X : Type} [MeasurableSpace X] (μ : Measure X) (f g : ι → X → ℝ) : Matrix ι ι ℝ :=
  .of fun i j => ∫ y, f i y * g j y ∂μ

lemma gram_form {f g : ι → ℝ → ℝ} (hf : ∀ i, CC (f i)) (hg : ∀ i, CC (g i)) (z w : ι → ℝ) :
    z ⬝ᵥ gram volume f g *ᵥ w = ∫ y, (∑ i, z i * f i y) * ∑ j, w j * g j y := by
  have h (i j) : CC fun y => z i * f i y * (w j * g j y) :=
    ((hf i).mull continuous_const).mul (continuous_const.mul (hg j).c)
  simp only [Finset.sum_mul_sum]
  --> ⊢ z ⬝ᵥ gram volume f g *ᵥ w = ∫ (y : ℝ), ∑ i, ∑ j, z i * f i y * (w j * g j y)
  rw [integral_finsetSum _ fun i _ => (CC.sum _ (h i)).int]
  --> ⊢ z ⬝ᵥ gram volume f g *ᵥ w = ∑ i, ∫ (a : ℝ), ∑ i_1, z i * f i a * (w i_1 * g i_1 a) ∂volume
  refine Finset.sum_congr rfl fun i _ => ?_
  --> i : ι;  x✝ : i ∈ Finset.univ
  --> ⊢ z i * (gram volume f g *ᵥ w) i = ∫ (a : ℝ), ∑ i_1, z i * f i a * (w i_1 * g i_1 a) ∂volume
  rw [integral_finsetSum _ fun j _ => (h i j).int]
  --> ⊢ z i * (gram volume f g *ᵥ w) i = ∑ i_1, ∫ (a : ℝ), z i * f i a * (w i_1 * g i_1 a) ∂volume
  simp only [mulVec, dotProduct, gram, of_apply, Finset.mul_sum, ← integral_mul_const, ← integral_const_mul]
  --> ⊢ ∑ x, ∫ (a : ℝ), z i * (f i a * g x a * w x) = ∑ i_1, ∫ (a : ℝ), z i * f i a * (w i_1 * g i_1 a) ∂volume
  congr! 3; /-> a✝ : x✝¹ ∈ Finset.univ;  x✝ : ℝ  ⊢ z i * (f i x✝ * g x✝¹ x✝ * w x✝¹) = z i * f i x✝ * (w x✝¹ * g x✝¹ x✝) -/ ring

lemma ystep {A b : ℝ} (hA : 0 ≤ A) {f f' : ι → ℝ → ℝ} (hf : ∀ i, CC (f i)) (hf' : ∀ i, CC (f' i))
    (hd : ∀ i y, HasDerivAt (f i) (f' i y) y) (z : ∀ y, A ≤ |y| → ∀ i, f i y = 0 ∧ f' i y = 0) :
    -(b ^ 2 / 3 * (gram volume f f * gram volume f f * gram volume f f).trace) ≤
      ∫ y, (∑ i, f' i y ^ 2 + -(2 * b) * (∑ i, f i y ^ 2) ^ 2) := by
  obtain ⟨X, hX⟩ : ∃ X : ℝ → Matrix ι ι ℝ, ∀ y i j, X y i j = gram volume f f i j - 2 * ∫ u in -A..y, f i u * f j u :=
    ⟨fun y => .of _, fun _ _ _ => rfl⟩
  have dX (y) : MD X ((-2 : ℝ) • vecMulVec (f · y) (f · y)) y := fun i j => by
    --> y : ℝ;  i j : ι
    --> ⊢ HasDerivAt (fun x => X x i j) ((-2 • vecMulVec (fun x => f x y) fun x => f x y) i j) y
    have := ((((hf i).mul (hf j).c).c.integral_hasStrictDerivAt (-A) y).hasDerivAt.const_mul 2).const_sub (gram volume f f i j)
    --> this : HasDerivAt (fun x => gram volume f f i j - 2 * ∫ (x : ℝ) in -A..x, f i x * f j x) (-(2 * (f i y * f j y))) y
    simpa [hX, vecMulVec_apply] using this
  have sX (y i j) : X y i j = X y j i := by simp only [hX, gram, of_apply, mul_comm]
  have X0 : X (-A) = gram volume f f := by ext i j; /-> i j : ι  ⊢ X (-A) i j = gram volume f f i j -/ simp [hX]
  have X1 : X A = -gram volume f f := by
    ext i j; rw [hX, whole fun y hy => by simp [z y hy]]; simp [gram]; /-> i j : ι  ⊢ (∫ (y : ℝ), f i y * f j y) - 2 * ∫ (y : ℝ), f i y * f j y = -∫ (y : ℝ), f i y * f j y -/ ring
  rw [← whole (A := A) fun y hy => by simp [z y hy]]
  --> ⊢ … ≤ ∫ (x : ℝ) in -A..A, ∑ i, f' i x ^ 2 + -(2 * b) * (∑ i, f i x ^ 2) ^ 2
  have := ftc_le (by linarith : -A ≤ A) (fun y _ => ((HasDerivAt.fun_sum fun i (_ : i ∈ Finset.univ) =>
    HasDerivAt.fun_sum fun j (_ : j ∈ Finset.univ) => (hd i y).fun_mul ((dX y i j).fun_mul (hd j y))).const_mul b).fun_add
      ((((dX y).mul (dX y)).mul (dX y)).tr.const_mul (b ^ 2 / 6)))
    ((CC.sum .univ fun i => (hf' i).sq).add ((CC.sum .univ fun i => (hf i).sq).sq.mull (continuous_const (y := -(2 * b))))).c ?_
  --> this : b * ∑ i, ∑ i_1, f i A * (X A i i_1 * f i_1 A) + b ^ 2 / 6 * (X A * X A * X A).trace - (b * ∑ i, ∑ i_1, f i (-A) * (X (-A) i i_1 * f i_1 (-A)) + b ^ 2 / 6 * (X (-A) * X (-A) * X (-A)).trace) ≤ ∫ (x : ℝ) in -A..A, ∑ i, f' i x ^ 2 + -(2 * b) * (∑ i, f i x ^ 2) ^ 2
  · refine le_trans (le_of_eq ?_) this
    --> ⊢ … = b * ∑ i, ∑ i_1, f i A * (X A i i_1 * f i_1 A) + b ^ 2 / 6 * (X A * X A * X A).trace - (b * ∑ i, ∑ i_1, f i (-A) * (X (-A) i i_1 * f i_1 (-A)) + b ^ 2 / 6 * (X (-A) * X (-A) * X (-A)).trace)
    simp [z A (le_abs_self A), z (-A) (by simpa using le_abs_self A), X0, X1]; /-> ⊢ … = -(b ^ 2 / 6 * (gram volume f f * gram volume f f * gram volume f f).trace) - b ^ 2 / 6 * (gram volume f f * gram volume f f * gram volume f f).trace -/ ring
  --> ⊢ ∀ x ∈ Set.Icc (-A) A, b * ∑ i, ∑ i_1, (f' i x * (X x i i_1 * f i_1 x) + f i x * ((-2 • vecMulVec (fun x_1 => f x_1 x) fun x_1 => f x_1 x) i i_1 * f i_1 x + X x i i_1 * f' i_1 x)) + b ^ 2 / 6 * (((-2 • vecMulVec (fun x_1 => f x_1 x) fun x_1 => f x_1 x) * X x + X x * -2 • vecMulVec (fun x_1 => f x_1 x) fun x_1 => f x_1 x) * X x + X x * X x * -2 • vecMulVec (fun x_1 => f x_1 x) fun x_1 => f x_1 x).trace ≤ …
  intro y _
  --> y : ℝ;  a✝ : y ∈ Set.Icc (-A) A
  --> ⊢ b * ∑ i, ∑ i_1, (f' i y * (X y i i_1 * f i_1 y) + f i y * ((-2 • vecMulVec (fun x => f x y) fun x => f x y) i i_1 * f i_1 y + X y i i_1 * f' i_1 y)) + b ^ 2 / 6 * (((-2 • vecMulVec (fun x => f x y) fun x => f x y) * X y + X y * -2 • vecMulVec (fun x => f x y) fun x => f x y) * X y + X y * X y * -2 • vecMulVec (fun x => f x y) fun x => f x y).trace ≤ ∑ i, f' i y ^ 2 + -(2 * b) * (∑ i, f i y ^ 2) ^ 2
  have hT : (X y)ᵀ = X y := by ext i j; /-> i j : ι  ⊢ (X y)ᵀ i j = X y i j -/ exact sX _ _ _
  have e1 (D : Matrix ι ι ℝ) : ((D * X y + X y * D) * X y + X y * X y * D).trace = 3 * ((X y)ᵀ * X y * D).trace := by
    rw [hT, add_mul, trace_add, trace_add, trace_mul_cycle D, trace_mul_cycle _ D]; /-> ⊢ (X y * X y * D).trace + (X y * X y * D).trace + (X y * X y * D).trace = 3 * (X y * X y * D).trace -/ ring
  rw [e1, mul_smul_comm, trace_smul, mul_vecMulVec, trace_vecMulVec, dotProduct_comm, dot_mul]
  --> ⊢ … + b ^ 2 / 6 * (3 * -2 • ∑ j, (X y *ᵥ fun x => f x y) j * (X y *ᵥ fun x => f x y) j) ≤ …
  have e2 : ∑ i, ∑ j, f i y * (X y i j * f' j y) = ∑ i, ∑ j, f' i y * (X y i j * f j y) := by
    rw [Finset.sum_comm]; congr! 2 with i _ j _; rw [sX y i j]; /-> i : ι;  a✝¹ : i ∈ Finset.univ;  j : ι;  a✝ : j ∈ Finset.univ  ⊢ f j y * (X y j i * f' i y) = f' i y * (X y j i * f j y) -/ ring
  have e3 : ∑ i, ∑ j, f i y * (((-2 : ℝ) • vecMulVec (f · y) (f · y)) i j * f j y) = -2 * (∑ i, f i y ^ 2) ^ 2 := by
    rw [pow_two, Finset.sum_mul_sum]; simp only [Finset.mul_sum]; congr! 2; simp [vecMulVec_apply]; /-> x✝¹ : ι;  a✝¹ : x✝¹ ∈ Finset.univ;  x✝ : ι;  a✝ : x✝ ∈ Finset.univ  ⊢ f x✝¹ y * (2 * (f x✝¹ y * f x✝ y) * f x✝ y) = 2 * (f x✝¹ y ^ 2 * f x✝ y ^ 2) -/ ring
  simp only [mul_add (f _ y), Finset.sum_add_distrib, e2, e3]
  --> ⊢ b * (∑ x, ∑ x_1, f' x y * (X y x x_1 * f x_1 y) + (-2 * (∑ i, f i y ^ 2) ^ 2 + ∑ i, ∑ j, f' i y * (X y i j * f j y))) + … ≤ …
  have e4 : ∑ i, ∑ j, f' i y * (X y i j * f j y) = ∑ i, f' i y * (X y *ᵥ (f · y)) i := by
    simp only [← Finset.mul_sum]; /-> ⊢ ∑ x, f' x y * ∑ i, X y x i * f i y = ∑ i, f' i y * (X y *ᵥ fun x => f x y) i -/ rfl
  rw [e4]
  --> ⊢ b * (∑ i, f' i y * (X y *ᵥ fun x => f x y) i + (-2 * (∑ i, f i y ^ 2) ^ 2 + ∑ i, f' i y * (X y *ᵥ fun x => f x y) i)) + … ≤ …
  generalize X y *ᵥ (f · y) = w
  --> w : ι → ℝ
  --> ⊢ b * (∑ i, f' i y * w i + (-2 * (∑ i, f i y ^ 2) ^ 2 + ∑ i, f' i y * w i)) + b ^ 2 / 6 * (3 * -2 • ∑ j, w j * w j) ≤ …
  have : ∑ i, 2 * b * (f' i y * w i) ≤ ∑ i, (f' i y ^ 2 + b ^ 2 * (w i * w i)) :=
    Finset.sum_le_sum fun i _ => by nlinarith [sq_nonneg (f' i y - b * w i)]
  simp only [Finset.sum_add_distrib, ← Finset.mul_sum, smul_eq_mul] at this ⊢
  --> this : 2 * b * ∑ i, f' i y * w i ≤ ∑ x, f' x y ^ 2 + b ^ 2 * ∑ i, w i * w i
  --> ⊢ … + b ^ 2 / 6 * (3 * (-2 * ∑ j, w j * w j)) ≤ …
  linarith

theorem finiteLT {b : ℝ} (C : Cert (b ^ 2 / 3)) {f fx fy : ι → ℝ × ℝ → ℝ} (hf : ∀ i, CC (f i))
    (hx : ∀ i, CC (fx i)) (hy : ∀ i, CC (fy i))
    (dx : ∀ i x y, HasDerivAt (fun x => f i (x, y)) (fx i (x, y)) x)
    (dy : ∀ i x y, HasDerivAt (fun y => f i (x, y)) (fy i (x, y)) y)
    (hB : ∀ z : ι → ℝ, ∫ p, (∑ i, z i * f i p) ^ 2 ≤ ∑ i, z i ^ 2) :
    2 * b * ∫ p, (∑ i, f i p ^ 2) ^ 2 ≤ (∫ p, ∑ i, fx i p ^ 2) + ∫ p, ∑ i, fy i p ^ 2 := by
  obtain ⟨A, hA, hz⟩ := (CC.sum .univ fun i => ((hf i).sq.add (hx i).sq).add (hy i).sq).s.exists_pos_le_norm
  --> A : ℝ;  hA : 0 < A;  hz : ∀ (x : ℝ × ℝ), A ≤ ‖x‖ → ∑ i, (f i x ^ 2 + fx i x ^ 2 + fy i x ^ 2) = 0
  replace hz (p) (hp : A ≤ ‖p‖) (i) : f i p = 0 ∧ fx i p = 0 ∧ fy i p = 0 := by
    have := (Finset.sum_eq_zero_iff_of_nonneg fun i _ => by positivity).1 (hz p hp) i (by simp)
    --> this : f i p ^ 2 + fx i p ^ 2 + fy i p ^ 2 = 0
    refine ⟨?_, ?_, ?_⟩ <;> apply sq_eq_zero_iff.1 <;> linarith [sq_nonneg (f i p), sq_nonneg (fx i p), sq_nonneg (fy i p)]
  have z1 (x) (h : A ≤ |x|) (y) := hz (x, y) (h.trans (norm_fst_le (x, y)))
  --> z1 : ∀ (x : ℝ), A ≤ |x| → ∀ (y : ℝ) (i : ι), f i (x, y) = 0 ∧ fx i (x, y) = 0 ∧ fy i (x, y) = 0
  have z2 (y) (h : A ≤ |y|) (x) := hz (x, y) (h.trans (norm_snd_le (x, y)))
  --> z2 : ∀ (y : ℝ), A ≤ |y| → ∀ (x : ℝ) (i : ι), f i (x, y) = 0 ∧ fx i (x, y) = 0 ∧ fy i (x, y) = 0
  obtain ⟨P, hP⟩ : ∃ P : ℝ → Matrix ι ι ℝ, ∀ x, P x = gram volume (fun i y => f i (x, y)) (fun i y => f i (x, y)) := ⟨_, fun _ => rfl⟩
  obtain ⟨Q, hQ⟩ : ∃ P : ℝ → Matrix ι ι ℝ, ∀ x, P x = gram volume (fun i y => fx i (x, y)) (fun i y => f i (x, y)) := ⟨_, fun _ => rfl⟩
  obtain ⟨M, hM⟩ : ∃ M : ℝ → Matrix ι ι ℝ, ∀ x i j, M x i j = ∫ u in -A..x, P u i j := ⟨fun x => .of _, fun _ _ _ => rfl⟩
  have dP (x) : MD P (Q x + (Q x)ᵀ) x := fun i j => by
    --> x : ℝ;  i j : ι  ⊢ HasDerivAt (fun x => P x i j) ((Q x + (Q x)ᵀ) i j) x
    have := ((hf i).mul (hf j).c).der (μ := volume) (((hx i).mul (hf j).c).add ((hx j).mul (hf i).c)) (locallyIntegrable_const 1)
      (fun x y => ((dx i x y).fun_mul (dx j x y)).congr_deriv (by ring)) x
    --> this : HasDerivAt (fun x => ∫ (y : ℝ), 1 * (f i (x, y) * f j (x, y))) (∫ (y : ℝ), 1 * (fx i (x, y) * f j (x, y) + fx j (x, y) * f i (x, y))) x
    simp only [one_mul] at this
    --> this : HasDerivAt (fun x => ∫ (y : ℝ), f i (x, y) * f j (x, y)) (∫ (y : ℝ), fx i (x, y) * f j (x, y) + fx j (x, y) * f i (x, y)) x
    rw [integral_add (((hx i).mul (hf j).c).right x).int (((hx j).mul (hf i).c).right x).int] at this
    --> this : HasDerivAt … (∫ (a : ℝ), fx i (x, a) * f j (x, a) ∂volume + ∫ (a : ℝ), fx j (x, a) * f i (x, a) ∂volume) x
    simpa [hP, hQ, gram] using this
  have cP (i j) : Continuous fun x => P x i j := continuous_iff_continuousAt.2 fun x => (dP x i j).continuousAt
  have qP (x z) : z ⬝ᵥ P x *ᵥ z = ∫ y, (∑ i, z i * f i (x, y)) ^ 2 := by
    rw [hP, gram_form (fun i => (hf i).right x) fun i => (hf i).right x]; /-> ⊢ ∫ (y : ℝ), (∑ i, z i * f i (x, y)) * ∑ j, z j * f j (x, y) = ∫ (y : ℝ), (∑ i, z i * f i (x, y)) ^ 2 -/ simp only [pow_two]
  have sP (x i j) : P x i j = P x j i := by simp only [hP, gram, of_apply, mul_comm]
  have P0 (x) (h : A ≤ |x|) : P x = 0 := by ext i j; /-> i j : ι  ⊢ P x i j = 0 i j -/ simp [hP, gram, z1 x h]
  have qM (x z) : z ⬝ᵥ M x *ᵥ z = ∫ u in -A..x, z ⬝ᵥ P u *ᵥ z := by
    simp only [dotProduct, mulVec, hM]
    --> ⊢ ∑ x_1, z x_1 * ∑ x_2, (∫ (u : ℝ) in -A..x, P u x_1 x_2) * z x_2 = ∫ (u : ℝ) in -A..x, ∑ x, z x * ∑ x_1, P u x x_1 * z x_1
    rw [intervalIntegral.integral_finsetSum fun i _ => Continuous.intervalIntegrable (by fun_prop) _ _]
    --> ⊢ … = ∑ i, ∫ (x : ℝ) in -A..x, z i * ∑ x_1, P x i x_1 * z x_1
    congr! 1
    --> x✝ : ι;  a✝ : x✝ ∈ Finset.univ
    --> ⊢ z x✝ * ∑ x_1, (∫ (u : ℝ) in -A..x, P u x✝ x_1) * z x_1 = ∫ (x : ℝ) in -A..x, z x✝ * ∑ x_1, P x x✝ x_1 * z x_1
    rw [intervalIntegral.integral_const_mul,
      intervalIntegral.integral_finsetSum fun i _ => Continuous.intervalIntegrable (by fun_prop) _ _]
    --> ⊢ z x✝ * ∑ x_1, (∫ (u : ℝ) in -A..x, P u x✝ x_1) * z x_1 = z x✝ * ∑ i, ∫ (x : ℝ) in -A..x, P x x✝ i * z i
    simp
  have sM (x) : (M x).IsHermitian := by ext i j; /-> i j : ι  ⊢ (M x)ᴴ i j = M x i j -/ simp [hM, sP _ i j]
  have c1 := CC.sum .univ fun i => (hx i).sq
  --> c1 : CC fun x => ∑ i, fx i x ^ 2
  have c2 := CC.sum .univ fun i => (hy i).sq
  --> c2 : CC fun x => ∑ i, fy i x ^ 2
  have c3 := (CC.sum .univ fun i => (hf i).sq).sq.mull (continuous_const (y := -(2 * b)))
  --> c3 : CC fun x => -(2 * b) * (∑ i, f i x ^ 2) ^ 2
  have := xstep C hA.le (M := M) ((c1.add (c2.add c3)).par1 (μ := volume)).c
    (fun x i j => by simpa only [hM] using ((cP i j).integral_hasStrictDerivAt (-A) x).hasDerivAt) dP
    (fun x => .of_dotProduct_mulVec_nonneg (by ext i j; simp [sP _ i j]) fun z => by
      --> x : ℝ;  z : ι → ℝ  ⊢ 0 ≤ star z ⬝ᵥ P x *ᵥ z
      rw [star_trivial, qP]; /-> ⊢ 0 ≤ ∫ (y : ℝ), (∑ i, z i * f i (x, y)) ^ 2 -/ positivity)
    (fun x hx => ⟨.of_dotProduct_mulVec_nonneg (sM x) fun z => by
      --> x : ℝ;  hx : x ∈ Set.Icc (-A) A;  z : ι → ℝ  ⊢ 0 ≤ star z ⬝ᵥ M x *ᵥ z
      rw [star_trivial, qM]; /-> ⊢ 0 ≤ ∫ (u : ℝ) in -A..x, z ⬝ᵥ P u *ᵥ z -/ exact intervalIntegral.integral_nonneg hx.1 fun u _ => by rw [qP]; /-> u : ℝ;  x✝ : u ∈ Set.Icc (-A) x  ⊢ 0 ≤ ∫ (y : ℝ), (∑ i, z i * f i (u, y)) ^ 2 -/ positivity,
      .of_dotProduct_mulVec_nonneg (isHermitian_one.sub (sM x)) fun z => by
        --> x : ℝ;  hx : x ∈ Set.Icc (-A) A;  z : ι → ℝ  ⊢ 0 ≤ star z ⬝ᵥ (1 - M x) *ᵥ z
        have c := (CC.sum .univ fun i => (hf i).mull (continuous_const (y := z i))).sq
        --> c : CC fun x => (∑ i, z i * f i x) ^ 2
        rw [star_trivial, sub_mulVec, dotProduct_sub, qM, one_mulVec, sub_nonneg, intervalIntegral.integral_of_le hx.1]
        --> ⊢ ∫ (x : ℝ) in Set.Ioc (-A) x, z ⬝ᵥ P x *ᵥ z ∂volume ≤ z ⬝ᵥ z
        simp only [qP]
        --> ⊢ ∫ (x : ℝ) in Set.Ioc (-A) x, ∫ (y : ℝ), (∑ i, z i * f i (x, y)) ^ 2 ∂volume ≤ z ⬝ᵥ z
        refine (setIntegral_le_integral c.par1.int (ae_of_all _ fun u => integral_nonneg fun _ => sq_nonneg _)).trans ?_
        --> ⊢ ∫ (x : ℝ), ∫ (y : ℝ), (∑ i, z i * f i (x, y)) ^ 2 ∂volume ∂volume ≤ z ⬝ᵥ z
        rw [← integral_prod _ c.int]
        --> ⊢ ∫ (z_1 : ℝ × ℝ), (∑ i, z i * f i z_1) ^ 2 ∂volume.prod volume ≤ z ⬝ᵥ z
        exact (hB z).trans (by simp [dotProduct, pow_two])⟩)
    (P0 _ (by simpa using le_abs_self A)) (P0 _ (le_abs_self A)) ?_
  --> this : 0 ≤ ∫ (x : ℝ) in -A..A, ∫ (y : ℝ), ∑ i, fx i (x, y) ^ 2 + (∑ i, fy i (x, y) ^ 2 + -(2 * b) * (∑ i, f i (x, y) ^ 2) ^ 2)
  · rw [whole fun x h => by simp [z1 x h], ← integral_prod _ (c1.add (c2.add c3)).int, ← Measure.volume_eq_prod,
      integral_add c1.int (c2.add c3).int, integral_add c2.int c3.int, integral_const_mul] at this
    --> this : 0 ≤ ∫ (a : ℝ × ℝ), ∑ i, fx i a ^ 2 ∂volume + (∫ (a : ℝ × ℝ), ∑ i, fy i a ^ 2 ∂volume + -(2 * b) * ∫ (a : ℝ × ℝ), (∑ i, f i a ^ 2) ^ 2 ∂volume)
    linarith
  --> ⊢ ∀ (x : ℝ) (B : Matrix ι ι ℝ), Bᵀ = B → (B * (Q x + (Q x)ᵀ)).trace - (Bᵀ * P x * B).trace - b ^ 2 / 3 * (P x * P x * P x).trace ≤ ∫ (y : ℝ), ∑ i, fx i (x, y) ^ 2 + (∑ i, fy i (x, y) ^ 2 + -(2 * b) * (∑ i, f i (x, y) ^ 2) ^ 2)
  intro x B hs
  --> x : ℝ;  B : Matrix ι ι ℝ;  hs : Bᵀ = B
  have h1 := ystep (b := b) hA.le (fun i => (hf i).right x) (fun i => (hy i).right x) (fun i => dy i x)
    fun y h i => by simp [z2 y h]
  --> h1 : -(b ^ 2 / 3 * (((gram volume (fun i y => f i (x, y)) fun i y => f i (x, y)) * gram volume (fun i y => f i (x, y)) fun i y => f i (x, y)) * gram volume (fun i y => f i (x, y)) fun i y => f i (x, y)).trace) ≤ ∫ (y : ℝ), ∑ i, fy i (x, y) ^ 2 + -(2 * b) * (∑ i, f i (x, y) ^ 2) ^ 2
  rw [← hP] at h1
  --> h1 : -(b ^ 2 / 3 * (P x * P x * P x).trace) ≤ …
  rw [integral_add (c1.right x).int ((c2.add c3).right x).int, integral_finsetSum _ fun i _ => ((hx i).sq.right x).int]
  --> ⊢ … ≤ ∑ i, ∫ (a : ℝ), fx i (x, a) ^ 2 ∂volume + ∫ (a : ℝ), ∑ i, fy i (x, a) ^ 2 + -(2 * b) * (∑ i, f i (x, a) ^ 2) ^ 2 ∂volume
  suffices ((2 : ℝ) • (Q x * B) - Bᵀ * (P x * B)).trace ≤ ∑ i, ∫ y, fx i (x, y) ^ 2 by
    --> this : (2 • (Q x * B) - Bᵀ * (P x * B)).trace ≤ ∑ i, ∫ (y : ℝ), fx i (x, y) ^ 2
    rw [mul_add, trace_add, ← trace_transpose (B * (Q x)ᵀ), trace_mul_comm B, mul_assoc]
    --> ⊢ (Q x * B).trace + (B * (Q x)ᵀ)ᵀ.trace - (Bᵀ * (P x * B)).trace - b ^ 2 / 3 * (P x * P x * P x).trace ≤ …
    simp only [trace_sub, trace_smul, smul_eq_mul, transpose_mul, transpose_transpose, hs] at this ⊢
    --> this : 2 * (Q x * B).trace - (B * (P x * B)).trace ≤ ∑ i, ∫ (y : ℝ), fx i (x, y) ^ 2
    --> ⊢ (Q x * B).trace + (Q x * B).trace - (B * (P x * B)).trace - b ^ 2 / 3 * (P x * P x * P x).trace ≤ …
    linarith
  refine Finset.sum_le_sum fun i _ => ?_
  --> i : ι;  x✝ : i ∈ Finset.univ  ⊢ (2 • (Q x * B) - Bᵀ * (P x * B)).diag i ≤ ∫ (y : ℝ), fx i (x, y) ^ 2
  have e : (Q x * B) i i = ∫ y, fx i (x, y) * ∑ j, B j i * f j (x, y) := by
    have := gram_form (fun i => (hx i).right x) (fun i => (hf i).right x) (Pi.single i 1) (B · i)
    --> this : (Pi.single i 1 ⬝ᵥ (gram volume (fun i y => fx i (x, y)) fun i y => f i (x, y)) *ᵥ fun x => B x i) = ∫ (y : ℝ), (∑ i_1, Pi.single i 1 i_1 * fx i_1 (x, y)) * ∑ j, B j i * f j (x, y)
    simpa [← hQ, Pi.single_apply, mulVec, dotProduct, mul_apply] using this
  change 2 * (Q x * B) i i - (B · i) ⬝ᵥ P x *ᵥ (B · i) ≤ _
  --> ⊢ (2 * (Q x * B) i i - (fun x => B x i) ⬝ᵥ P x *ᵥ fun x => B x i) ≤ ∫ (y : ℝ), fx i (x, y) ^ 2
  have c := (CC.sum .univ fun j => (hf j).mull (continuous_const (y := B j i))).right x
  --> c : CC fun y => ∑ i_1, B i_1 i * f i_1 (x, y)
  rw [e, qP, ← integral_const_mul, sub_le_iff_le_add, ← integral_add ((hx i).sq.right x).int c.sq.int]
  --> ⊢ ∫ (a : ℝ), 2 * (fx i (x, a) * ∑ j, B j i * f j (x, a)) ≤ ∫ (a : ℝ), fx i (x, a) ^ 2 + (∑ i_1, B i_1 i * f i_1 (x, a)) ^ 2 ∂volume
  exact integral_mono ((((hx i).right x).mul c.c).int.const_mul 2) (((hx i).sq.right x).add c.sq).int
    fun y => by simpa only [mul_assoc] using two_mul_le_add_sq _ _
end
end DL
end

/-! ## Exclusion for any fermionic state, and the uncertainty principle near each nucleus -/
noncomputable section
namespace DL
open Filter Topology

def ev (k : Fin 2) : Space := EuclideanSpace.single k 1

/-- `f'` is the partial derivative of `f` along the axis `k`. -/
def LD (k : Fin 2) (f f' : Space → ℝ) : Prop :=
  ∀ y t, HasDerivAt (fun t : ℝ => f (y + t • ev k)) (f' (y + t • ev k)) t

lemma LD.zero {k f f'} (h : LD k f f') (hf : CC f) (hf' : CC f') : ∫ y, f' y = 0 := by
  have := integral_bilinear_hasLineDerivAt_right_eq_neg_left_of_integrable (μ := volume) (f := fun _ : Space => (1 : ℝ))
    (f' := fun _ => 0) (g := f) (g' := f') (v := ev k) (B := ContinuousLinearMap.mul ℝ ℝ) (by simp)
    (by simpa using hf'.int) (by simpa using hf.int) (fun x _ => hasDerivAt_const _ _)
    (fun x _ => by simpa [HasLineDerivAt] using h x 0)
  --> this : ∫ (x : Space), ((ContinuousLinearMap.mul ℝ ℝ) 1) (f' x) = -∫ (x : Space), ((ContinuousLinearMap.mul ℝ ℝ) 0) (f x)
  simpa using this

lemma spaceLT {ι : Type} [Fintype ι] {b : ℝ} (C : Cert (b ^ 2 / 3)) {f : ι → Space → ℝ} {f' : Fin 2 → ι → Space → ℝ}
    (hf : ∀ i, CC (f i)) (hf' : ∀ k i, CC (f' k i)) (hd : ∀ k i, LD k (f i) (f' k i))
    (hB : ∀ z : ι → ℝ, ∫ p, (∑ i, z i * f i p) ^ 2 ≤ ∑ i, z i ^ 2) :
    2 * b * ∫ p, (∑ i, f i p ^ 2) ^ 2 ≤ ∑ k, ∫ p, ∑ i, f' k i p ^ 2 := by
  classical
  let e : ℝ × ℝ ≃ₜ Space := (Homeomorph.finTwoArrow (X := ℝ)).symm.trans (EuclideanSpace.equiv (Fin 2) ℝ).symm.toHomeomorph
  have he : MeasurePreserving e := (PiLp.volume_preserving_toLp (Fin 2)).comp (volume_preserving_finTwoArrow ℝ).symm
  have I (g : Space → ℝ) := he.integral_comp e.measurableEmbedding g
  --> I : ∀ (g : Space → ℝ), ∫ (x : ℝ × ℝ), g (e x) ∂volume = ∫ (y : Space), g y ∂volume
  have e1 (x y) : e (x, y) = x • ev 0 + y • ev 1 := by ext i; /-> i : Fin 2  ⊢ (e (x, y)).ofLp i = (x • ev 0 + y • ev 1).ofLp i -/ fin_cases i <;> simp [e, ev]
  rw [Fin.sum_univ_two, ← I, ← I, ← I]
  --> ⊢ 2 * b * ∫ (x : ℝ × ℝ), (∑ i, f i (e x) ^ 2) ^ 2 ∂volume ≤ ∫ (x : ℝ × ℝ), ∑ i, f' 0 i (e x) ^ 2 ∂volume + ∫ (x : ℝ × ℝ), ∑ i, f' 1 i (e x) ^ 2 ∂volume
  refine finiteLT C (fun i => (hf i).homeo e) (fun i => (hf' 0 i).homeo e) (fun i => (hf' 1 i).homeo e)
    (fun i x y => ?_) (fun i x y => ?_) fun z => (I _).le.trans (hB z)
  --> i : ι;  x y : ℝ  ⊢ HasDerivAt (fun x => f i (e (x, y))) (f' 0 i (e (x, y))) x
  · simpa only [e1, add_comm] using hd 0 i (y • ev 1) x
  --> i : ι;  x y : ℝ  ⊢ HasDerivAt (fun y => f i (e (x, y))) (f' 1 i (e (x, y))) y
  · simpa only [e1] using hd 1 i (x • ev 0) y

section
variable {Ω : Type} [NormedAddCommGroup Ω] [MeasurableSpace Ω] [BorelSpace Ω] [ProperSpace Ω]
  {μ : Measure Ω} [IsLocallyFiniteMeasure μ] {Φ : Space × Ω → ℝ} {Φ' : Fin 2 → Space × Ω → ℝ}

lemma CC.int2 (h : CC Φ) {a : Space → ℝ} {e : Ω → ℝ} (ha : LocallyIntegrable a) (he : LocallyIntegrable e μ) :
    Integrable (fun p => a p.1 * e p.2 * Φ p) (volume.prod μ) := by
  refine h.intl fun p => ?_
  --> p : Space × Ω  ⊢ IntegrableAtFilter (fun p => a p.1 * e p.2) (𝓝 p) (volume.prod μ)
  obtain ⟨s, hs, hs'⟩ := ha p.1
  --> s : Set Space;  hs : s ∈ 𝓝 p.1;  hs' : IntegrableOn a s volume
  obtain ⟨t, ht, ht'⟩ := he p.2
  --> t : Set Ω;  ht : t ∈ 𝓝 p.2;  ht' : IntegrableOn e t μ
  refine ⟨s ×ˢ t, prod_mem_nhds hs ht, ?_⟩
  --> ⊢ IntegrableOn (fun p => a p.1 * e p.2) (s ×ˢ t) (volume.prod μ)
  rw [IntegrableOn, ← Measure.prod_restrict]; /-> ⊢ Integrable (fun p => a p.1 * e p.2) ((volume.restrict s).prod (μ.restrict t)) -/ exact hs'.mul_prod ht'

/-- No orbital holds more than `m`. -/
def Pauli (μ : Measure Ω) (Φ : Space × Ω → ℝ) (m : ℝ) : Prop :=
  ∀ f : Space → ℝ, CC f → ∫ ω, (∫ y, f y * Φ (y, ω)) ^ 2 ∂μ ≤ m * ∫ y, f y ^ 2

lemma infLT {b : ℝ} (hb : 0 < b) (C : Cert (b ^ 2 / 3)) (h : CC Φ) (h' : ∀ k, CC (Φ' k))
    (hd : ∀ k ω, LD k (fun y => Φ (y, ω)) fun y => Φ' k (y, ω)) (hP : Pauli μ Φ 1) :
    2 * b * ∫ y, (∫ ω, Φ (y, ω) ^ 2 ∂μ) ^ 2 ≤ ∑ k, ∫ y, ∫ ω, Φ' k (y, ω) ^ 2 ∂μ := by
  classical
  obtain ⟨w, B, -⟩ := exists_hilbertBasis ℝ (Lp ℝ 2 μ)
  --> w : Set ↥(Lp ℝ 2 μ);  B : HilbertBasis ↑w ℝ ↥(Lp ℝ 2 μ)
  have loc (e : Lp ℝ 2 μ) : LocallyIntegrable e μ := (Lp.memLp e).locallyIntegrable (by norm_num)
  have ip (e v : Lp ℝ 2 μ) : inner ℝ e v = ∫ ω, e ω * v ω ∂μ := by simp [L2.inner_def, mul_comm]
  have rep (g : Ω → ℝ) (hg : CC g) : ∃ v : Lp ℝ 2 μ, (∀ e : Lp ℝ 2 μ, ∫ ω, e ω * g ω ∂μ = inner ℝ e v) ∧
      ∫ ω, g ω ^ 2 ∂μ = inner ℝ v v := by
    have m : MemLp g 2 μ := hg.c.memLp_of_hasCompactSupport hg.s
    refine ⟨m.toLp, fun e => ?_, ?_⟩ <;> rw [ip] <;> apply integral_congr_ae <;>
      filter_upwards [m.coeFn_toLp] with ω hω <;> simp [hω, pow_two]
  have par (g : Ω → ℝ) (hg : CC g) : HasSum (fun i => (∫ ω, B i ω * g ω ∂μ) ^ 2) (∫ ω, g ω ^ 2 ∂μ) := by
    obtain ⟨v, h1, h2⟩ := rep g hg
    --> v : ↥(Lp ℝ 2 μ);  h1 : ∀ (e : ↥(Lp ℝ 2 μ)), ∫ (ω : Ω), ↑↑e ω * g ω ∂μ = inner ℝ e v
    --> h2 : ∫ (ω : Ω), g ω ^ 2 ∂μ = inner ℝ v v
    rw [h2]; /-> ⊢ HasSum (fun i => (∫ (ω : Ω), ↑↑(B i) ω * g ω ∂μ) ^ 2) (inner ℝ v v) -/ simpa only [h1, pow_two, real_inner_comm v] using B.hasSum_inner_mul_inner v v
  have dual (e : Lp ℝ 2 μ) : ∫ y, (∫ ω, e ω * Φ (y, ω) ∂μ) ^ 2 ≤ inner ℝ e e := by
    obtain ⟨f, hf⟩ : ∃ f : Space → ℝ, ∀ y, ∫ ω, e ω * Φ (y, ω) ∂μ = f y := ⟨_, fun _ => rfl⟩
    have cf : CC f := by simpa only [hf] using h.par (loc e)
    have cg := h.swap.par (μ := volume) cf.c.locallyIntegrable
    --> cg : CC fun x => ∫ (y : Space), f y * Φ ((x, y).2, (x, y).1)
    have h1 := hP f cf
    --> h1 : ∫ (ω : Ω), (∫ (y : Space), f y * Φ (y, ω)) ^ 2 ∂μ ≤ 1 * ∫ (y : Space), f y ^ 2
    have h2 : ∫ y, f y ^ 2 = ∫ ω, (e ω * ∫ y, f y * Φ (y, ω)) ∂μ := by
      have := integral_integral_swap (f := fun y ω => f y * e ω * Φ (y, ω)) (h.int2 cf.c.locallyIntegrable (loc e))
      --> this : ∫ (x : Space), ∫ (y : Ω), f x * ↑↑e y * Φ (x, y) ∂μ ∂volume = ∫ (y : Ω), ∫ (x : Space), f x * ↑↑e y * Φ (x, y) ∂volume ∂μ
      refine Eq.trans ?_ (this.trans ?_)
      --> ⊢ ∫ (y : Space), f y ^ 2 = ∫ (x : Space), ∫ (y : Ω), f x * ↑↑e y * Φ (x, y) ∂μ ∂volume
      · simp only [mul_assoc, integral_const_mul, hf, pow_two]
      --> ⊢ ∫ (y : Ω), ∫ (x : Space), f x * ↑↑e y * Φ (x, y) ∂volume ∂μ = …
      · simp only [← integral_const_mul]; congr! 4; /-> x✝¹ : Ω;  x✝ : Space  ⊢ f x✝ * ↑↑e x✝¹ * Φ (x✝, x✝¹) = ↑↑e x✝¹ * (f x✝ * Φ (x✝, x✝¹)) -/ ring
    have h3 := integral_mono ((cg.intl (loc e)).const_mul 2) ((Lp.memLp e).integrable_sq.add (cg.sq.int (μ := μ)))
      fun ω => (mul_assoc _ _ _).ge.trans (two_mul_le_add_sq _ _)
    --> h3 : ∫ (x : Ω), 2 * (↑↑e x * ∫ (y : Space), f y * Φ ((x, y).2, (x, y).1)) ∂μ ≤ ∫ (x : Ω), ((fun x => ↑↑e x ^ 2) + fun x => (∫ (y : Space), f y * Φ ((x, y).2, (x, y).1)) ^ 2) x ∂μ
    rw [integral_const_mul, integral_add' (Lp.memLp e).integrable_sq cg.sq.int] at h3
    --> h3 : 2 * ∫ (a : Ω), ↑↑e a * ∫ (y : Space), f y * Φ ((a, y).2, (a, y).1) ∂μ ≤ ∫ (a : Ω), ↑↑e a ^ 2 ∂μ + ∫ (a : Ω), (∫ (y : Space), f y * Φ ((a, y).2, (a, y).1)) ^ 2 ∂μ
    simp only [hf, ip, ← pow_two] at h3 ⊢; /-> h3 : 2 * ∫ (a : Ω), ↑↑e a * ∫ (y : Space), f y * Φ (y, a) ∂μ ≤ ∫ (a : Ω), ↑↑e a ^ 2 ∂μ + ∫ (a : Ω), (∫ (y : Space), f y * Φ (y, a)) ^ 2 ∂μ  ⊢ ∫ (y : Space), f y ^ 2 ≤ ∫ (ω : Ω), ↑↑e ω ^ 2 ∂μ -/ linarith
  let ρ (s : Finset w) (y : Space) := ∑ i ∈ s, (∫ ω, B i ω * Φ (y, ω) ∂μ) ^ 2
  have cρ (s) : CC (ρ s) := CC.sum s fun i => (h.par (loc _)).sq
  have fin (s : Finset w) : 2 * b * ∫ y, ρ s y ^ 2 ≤ ∑ k, ∫ y, ∫ ω, Φ' k (y, ω) ^ 2 ∂μ := by
    have := spaceLT (ι := s) C (fun i => h.par (loc (B i))) (fun k i => (h' k).par (loc (B i))) (fun k i y t => ?_) fun z => ?_
    --> this : 2 * b * ∫ (p : Space), (∑ i, (∫ (y : Ω), ↑↑(B ↑i) y * Φ (p, y) ∂μ) ^ 2) ^ 2 ≤ ∑ k, ∫ (p : Space), ∑ i, (∫ (y : Ω), ↑↑(B ↑i) y * Φ' k (p, y) ∂μ) ^ 2
    · refine le_trans (le_of_eq ?_) (this.trans (Finset.sum_le_sum fun k _ => integral_mono
        (CC.sum _ fun i : s => ((h' k).par (loc (B i))).sq).int (h' k).sq.par1.int fun y => ?_))
      --> ⊢ 2 * b * ∫ (y : Space), ρ s y ^ 2 = 2 * b * ∫ (p : Space), (∑ i, (∫ (y : Ω), ↑↑(B ↑i) y * Φ (p, y) ∂μ) ^ 2) ^ 2
      · simp only [ρ, ← Finset.sum_coe_sort s]
      --> k : Fin 2;  x✝ : k ∈ Finset.univ;  y : Space
      --> ⊢ ∑ i, (∫ (y_1 : Ω), ↑↑(B ↑i) y_1 * Φ' k (y, y_1) ∂μ) ^ 2 ≤ ∫ (ω : Ω), Φ' k (y, ω) ^ 2 ∂μ
      · exact (Finset.sum_coe_sort s _).le.trans (sum_le_hasSum s (fun _ _ => sq_nonneg _) (par _ ((h' k).right y)))
    --> k : Fin 2;  i : ↥s;  y : Space;  t : ℝ
    --> ⊢ HasDerivAt (fun t => ∫ (y_1 : Ω), ↑↑(B ↑i) y_1 * Φ (y + t • ev k, y_1) ∂μ) (∫ (y_1 : Ω), ↑↑(B ↑i) y_1 * Φ' k (y + t • ev k, y_1) ∂μ) t
    · obtain ⟨d, hd1, hd2⟩ := (h' k).dom (loc (B i))
      --> d : Ω → ℝ;  hd1 : Integrable d μ;  hd2 : ∀ (x : Space) (y : Ω), ‖↑↑(B ↑i) y * Φ' k (x, y)‖ ≤ d y
      exact (hasDerivAt_integral_of_dominated_loc_of_deriv_le (F' := fun (t : ℝ) ω => B i ω * Φ' k (y + t • ev k, ω)) Filter.univ_mem
        (.of_forall fun x => ((h.right _).intl (loc _)).1) ((h.right _).intl (loc _)) (((h' k).right _).intl (loc _)).1
        (ae_of_all _ fun y x _ => hd2 _ y) hd1 (ae_of_all _ fun ω x _ => (hd k ω y x).const_mul _)).2
    --> z : ↥s → ℝ  ⊢ ∫ (p : Space), (∑ i, z i * ∫ (y : Ω), ↑↑(B ↑i) y * Φ (p, y) ∂μ) ^ 2 ≤ ∑ i, z i ^ 2
    · refine le_trans (le_of_eq ?_) ((dual (∑ i : s, z i • B i)).trans (le_of_eq ?_))
      --> ⊢ … = ∫ (y : Space), (∫ (ω : Ω), ↑↑(∑ i, z i • B ↑i) ω * Φ (y, ω) ∂μ) ^ 2
      · congr! 3 with y
        --> y : Space
        --> ⊢ ∑ i, z i * ∫ (y_1 : Ω), ↑↑(B ↑i) y_1 * Φ (y, y_1) ∂μ = ∫ (ω : Ω), ↑↑(∑ i, z i • B ↑i) ω * Φ (y, ω) ∂μ
        obtain ⟨v, h1, -⟩ := rep _ (h.right y)
        --> v : ↥(Lp ℝ 2 μ);  h1 : ∀ (e : ↥(Lp ℝ 2 μ)), ∫ (ω : Ω), ↑↑e ω * Φ (y, ω) ∂μ = inner ℝ e v
        simp only [h1, sum_inner, real_inner_smul_left]
      --> ⊢ inner ℝ (∑ i, z i • B ↑i) (∑ i, z i • B ↑i) = ∑ i, z i ^ 2
      · exact ((B.orthonormal.comp (Subtype.val : s → w) Subtype.val_injective).inner_sum z z _).trans (by simp [pow_two])
  have c := h.sq.par1 (μ := μ)
  --> c : CC fun x => ∫ (y : Ω), Φ (x, y) ^ 2 ∂μ
  have dini := Monotone.tendstoUniformlyOn_of_forall_tendsto (F := ρ) c.s (fun s => (cρ s).c.continuousOn)
    (fun y _ s t hst => Finset.sum_le_sum_of_subset_of_nonneg hst fun _ _ _ => sq_nonneg _) c.c.continuousOn
    fun y _ => par _ (h.right y)
  --> dini : TendstoUniformlyOn ρ (fun x => ∫ (y : Ω), Φ (x, y) ^ 2 ∂μ) atTop (tsupport fun x => ∫ (y : Ω), Φ (x, y) ^ 2 ∂μ)
  have p (y) : 0 ≤ ∫ ω, Φ (y, ω) ^ 2 ∂μ := by positivity
  obtain ⟨r, hr⟩ : ∃ r : Space → ℝ, ∀ y, ∫ ω, Φ (y, ω) ^ 2 ∂μ = r y := ⟨_, fun _ => rfl⟩
  simp only [hr] at c dini p ⊢
  --> c : CC fun x => r x;  dini : TendstoUniformlyOn ρ (fun x => r x) atTop (tsupport fun x => r x)
  --> p : ∀ (y : Space), 0 ≤ r y
  --> ⊢ 2 * b * ∫ (y : Space), r y ^ 2 ≤ ∑ k, ∫ (y : Space), ∫ (ω : Ω), Φ' k (y, ω) ^ 2 ∂μ
  have lim : Tendsto (fun ε : ℝ => 2 * b * ((∫ y, r y ^ 2) - 2 * ε * ∫ y, r y)) (𝓝[>] 0) (𝓝 (2 * b * ∫ y, r y ^ 2)) :=
    (Continuous.tendsto' (by fun_prop) _ _ (by simp)).mono_left nhdsWithin_le_nhds
  refine le_of_tendsto lim (eventually_nhdsWithin_of_forall fun ε hε => ?_)
  --> ε : ℝ;  hε : ε ∈ Set.Ioi 0  ⊢ 2 * b * ((∫ (y : Space), r y ^ 2) - 2 * ε * ∫ (y : Space), r y) ≤ …
  obtain ⟨s, hs⟩ := (Metric.tendstoUniformlyOn_iff.1 dini ε hε).exists
  --> s : Finset ↑w;  hs : ∀ x ∈ tsupport fun x => r x, dist (r x) (ρ s x) < ε
  refine le_trans ?_ (fin s)
  --> ⊢ 2 * b * ((∫ (y : Space), r y ^ 2) - 2 * ε * ∫ (y : Space), r y) ≤ 2 * b * ∫ (y : Space), ρ s y ^ 2
  gcongr 1
  --> ⊢ (∫ (y : Space), r y ^ 2) - 2 * ε * ∫ (y : Space), r y ≤ ∫ (y : Space), ρ s y ^ 2
  rw [← integral_const_mul, ← integral_sub c.sq.int (c.int.const_mul _)]
  --> ⊢ ∫ (a : Space), r a ^ 2 - 2 * ε * r a ∂volume ≤ ∫ (y : Space), ρ s y ^ 2
  refine integral_mono (c.sq.int.sub (c.int.const_mul _)) (cρ s).sq.int fun y => ?_
  --> y : Space  ⊢ r y ^ 2 - 2 * ε * r y ≤ ρ s y ^ 2
  by_cases hy : r y = 0
  --> hy : r y = 0
  · simp [hy, sq_nonneg]
  --> hy : ¬r y = 0
  · have := (abs_lt.1 (hs y (subset_tsupport _ hy))).2
    --> this : r y - ρ s y < ε
    dsimp only; nlinarith [sq_nonneg (r y - ρ s y), p y]

/-- The kinetic inequality for the density `ρ`, after dividing by any smooth `exp δ ≥ exp δ₀ ≥ 1`. -/
def Prim (b m T : ℝ) (δ₀ ρ : Space → ℝ) : Prop :=
  ∀ (δ : Space → ℝ) (g l : Fin 2 → Space → ℝ), Continuous δ → (∀ k, Continuous (g k)) → (∀ k, Continuous (l k)) →
    (∀ y, δ₀ y ≤ δ y) → (∀ k, LD k δ (g k)) → (∀ k, LD k (g k) (l k)) →
    ∫ y, (2 * b / m * Real.exp (-δ y) ^ 4 * ρ y - ∑ k, (l k y + g k y ^ 2)) * ρ y ≤ T

lemma ground {b m : ℝ} (hb : 0 < b) (hm : 0 < m) (C : Cert (b ^ 2 / 3)) (h : CC Φ) (h' : ∀ k, CC (Φ' k))
    (hd : ∀ k ω, LD k (fun y => Φ (y, ω)) fun y => Φ' k (y, ω)) {δ₀ : Space → ℝ} (c0 : Continuous δ₀) (p0 : ∀ y, 0 ≤ δ₀ y)
    (hP : Pauli μ (fun p => Real.exp (-δ₀ p.1) * Φ p) m) :
    Prim b m (∑ k, ∫ y, ∫ ω, Φ' k (y, ω) ^ 2 ∂μ) δ₀ fun y => ∫ ω, Φ (y, ω) ^ 2 ∂μ := by
  intro δ g l cδ cg cl ge d1 d2
  --> δ : Space → ℝ;  g l : Fin 2 → Space → ℝ;  cδ : Continuous δ;  cg : ∀ (k : Fin 2), Continuous (g k)
  --> cl : ∀ (k : Fin 2), Continuous (l k);  ge : ∀ (y : Space), δ₀ y ≤ δ y
  --> d1 : ∀ (k : Fin 2), LD k δ (g k);  d2 : ∀ (k : Fin 2), LD k (g k) (l k)
  --> ⊢ ∫ (y : Space), (2 * b / m * Real.exp (-δ y) ^ 4 * (fun y => ∫ (ω : Ω), Φ (y, ω) ^ 2 ∂μ) y - ∑ k, (l k y + g k y ^ 2)) * (fun y => ∫ (ω : Ω), Φ (y, ω) ^ 2 ∂μ) y ≤ ∑ k, …
  have pos (y) := (p0 y).trans (ge y)
  --> pos : ∀ (y : Space), 0 ≤ δ y
  obtain ⟨a, ha⟩ : ∃ a : ℝ, a ^ 2 = m⁻¹ := ⟨_, Real.sq_sqrt (by positivity)⟩
  have le1 (y) : Real.exp (-δ y) ^ 2 ≤ 1 := pow_le_one₀ (by positivity) (by simpa using pos y)
  have c1 (k) : CC fun p : Space × Ω => a * Real.exp (-δ p.1) * (Φ' k p + -g k p.1 * Φ p) :=
    ((h' k).add (h.mull (by fun_prop))).mull (by fun_prop)
  have H := infLT (μ := μ) hb C (h.mull (g := fun p => a * Real.exp (-δ p.1)) (by fun_prop)) c1
    (fun k ω y t => (((d1 k y t).fun_neg.exp.const_mul a).fun_mul (hd k ω y t)).congr_deriv (by ring)) fun f hf => by
      --> f : Space → ℝ;  hf : CC f
      --> ⊢ ∫ (ω : Ω), (∫ (y : Space), f y * (a * Real.exp (-δ (y, ω).1) * Φ (y, ω))) ^ 2 ∂μ ≤ 1 * ∫ (y : Space), f y ^ 2
      have c := hf.mul (g := fun y => a * Real.exp (δ₀ y - δ y)) (by fun_prop)
      --> c : CC fun x => f x * (a * Real.exp (δ₀ x - δ x))
      have e (y) : Real.exp (-δ y) = Real.exp (δ₀ y - δ y) * Real.exp (-δ₀ y) := by rw [← Real.exp_add]; /-> ⊢ Real.exp (-δ y) = Real.exp (δ₀ y - δ y + -δ₀ y) -/ ring_nf
      have le1 (y) : Real.exp (δ₀ y - δ y) ^ 2 ≤ 1 := pow_le_one₀ (by positivity) (by simpa using ge y)
      refine le_trans (by simp only [e, mul_assoc, le_refl]) ((hP _ c).trans ?_)
      --> ⊢ m * ∫ (y : Space), (f y * (a * Real.exp (δ₀ y - δ y))) ^ 2 ≤ 1 * ∫ (y : Space), f y ^ 2
      rw [one_mul, ← integral_const_mul]
      --> ⊢ ∫ (a_1 : Space), m * (f a_1 * (a * Real.exp (δ₀ a_1 - δ a_1))) ^ 2 ≤ ∫ (y : Space), f y ^ 2
      refine integral_mono (c.sq.int.const_mul _) hf.sq.int fun y => ?_
      --> y : Space  ⊢ m * (f y * (a * Real.exp (δ₀ y - δ y))) ^ 2 ≤ f y ^ 2
      simp only [mul_pow, ha]; field_simp; /-> ⊢ f y ^ 2 * Real.exp (δ₀ y - δ y) ^ 2 ≤ f y ^ 2 -/ exact mul_le_of_le_one_right (sq_nonneg _) (le1 y)
  --> H : 2 * b * ∫ (y : Space), (∫ (ω : Ω), (a * Real.exp (-δ (y, ω).1) * Φ (y, ω)) ^ 2 ∂μ) ^ 2 ≤ ∑ k, ∫ (y : Space), ∫ (ω : Ω), (a * Real.exp (-δ (y, ω).1) * (Φ' k (y, ω) + -g k (y, ω).1 * Φ (y, ω))) ^ 2 ∂μ
  have c := h.sq.par1 (μ := μ)
  --> c : CC fun x => ∫ (y : Ω), Φ (x, y) ^ 2 ∂μ
  have c2 (k) := c.mull (g := fun y => l k y + g k y ^ 2) (by fun_prop)
  --> c2 : ∀ (k : Fin 2), CC fun x => (l k x + g k x ^ 2) * ∫ (y : Ω), Φ (x, y) ^ 2 ∂μ
  have K (k) : m * ∫ y, ∫ ω, (a * Real.exp (-δ y) * (Φ' k (y, ω) + -g k y * Φ (y, ω))) ^ 2 ∂μ ≤
      (∫ y, ∫ ω, Φ' k (y, ω) ^ 2 ∂μ) + ∫ y, (l k y + g k y ^ 2) * ∫ ω, Φ (y, ω) ^ 2 ∂μ := by
    have c3 := h.sq.mull (g := fun p => l k p.1 + g k p.1 ^ 2) (by fun_prop)
    --> c3 : CC fun x => (l k x.1 + g k x.1 ^ 2) * Φ x ^ 2
    have sw {F : Space × Ω → ℝ} (hF : CC F) : ∫ y, ∫ ω, F (y, ω) ∂μ = ∫ ω, (∫ y, F (y, ω)) ∂μ :=
      integral_integral_swap (f := fun y ω => F (y, ω)) hF.int
    simp only [← integral_const_mul (l k _ + _)]
    --> ⊢ … ≤ … + ∫ (y : Space), ∫ (a : Ω), (l k y + g k y ^ 2) * Φ (y, a) ^ 2 ∂μ
    rw [sw (c1 k).sq, sw (h' k).sq, sw c3, ← integral_const_mul, ← integral_add (h' k).sq.swap.par1.int c3.swap.par1.int]
    --> ⊢ ∫ (a_1 : Ω), m * ∫ (y : Space), (a * Real.exp (-δ (y, a_1).1) * (Φ' k (y, a_1) + -g k (y, a_1).1 * Φ (y, a_1))) ^ 2 ∂μ ≤ ∫ (a : Ω), ∫ (y : Space), Φ' k ((a, y).2, (a, y).1) ^ 2 ∂volume + ∫ (y : Space), (l k ((a, y).2, (a, y).1).1 + g k ((a, y).2, (a, y).1).1 ^ 2) * Φ ((a, y).2, (a, y).1) ^ 2 ∂volume ∂μ
    refine integral_mono ((c1 k).sq.swap.par1.int.const_mul _) ((h' k).sq.swap.par1.add c3.swap.par1).int fun ω => ?_
    --> ω : Ω
    --> ⊢ m * ∫ (y : Space), (a * Real.exp (-δ (y, ω).1) * (Φ' k (y, ω) + -g k (y, ω).1 * Φ (y, ω))) ^ 2 ≤ ∫ (y : Space), Φ' k ((ω, y).2, (ω, y).1) ^ 2 ∂volume + ∫ (y : Space), (l k ((ω, y).2, (ω, y).1).1 + g k ((ω, y).2, (ω, y).1).1 ^ 2) * Φ ((ω, y).2, (ω, y).1) ^ 2 ∂volume
    have a0 := h.swap.right ω
    --> a0 : CC fun y => Φ ((ω, y).2, (ω, y).1)
    have a1 := (h' k).swap.right ω
    --> a1 : CC fun y => Φ' k ((ω, y).2, (ω, y).1)
    have a2 := c3.swap.right ω
    --> a2 : CC fun y => (l k ((ω, y).2, (ω, y).1).1 + g k ((ω, y).2, (ω, y).1).1 ^ 2) * Φ ((ω, y).2, (ω, y).1) ^ 2
    dsimp only at a0 a1 a2 ⊢
    --> a0 : CC fun y => Φ (y, ω);  a1 : CC fun y => Φ' k (y, ω)
    --> a2 : CC fun y => (l k y + g k y ^ 2) * Φ (y, ω) ^ 2
    --> ⊢ m * ∫ (y : Space), (a * Real.exp (-δ y) * (Φ' k (y, ω) + -g k y * Φ (y, ω))) ^ 2 ≤ ∫ (y : Space), Φ' k (y, ω) ^ 2 ∂volume + ∫ (y : Space), (l k y + g k y ^ 2) * Φ (y, ω) ^ 2 ∂volume
    have a3 := (a0.sq.mull (cl k)).add ((a0.mul a1.c).mull (g := fun y => 2 * g k y) (by fun_prop))
    --> a3 : CC fun x => l k x * Φ (x, ω) ^ 2 + 2 * g k x * (Φ (x, ω) * Φ' k (x, ω))
    have z := LD.zero (k := k) (fun y t => ((d2 k y t).fun_mul ((hd k ω y t).fun_pow 2)).congr_deriv (by simp; /-> y : Space;  t : ℝ  ⊢ g k (y + t • ev k) * (2 * Φ (y + t • ev k, ω) * Φ' k (y + t • ev k, ω)) = 2 * g k (y + t • ev k) * (Φ (y + t • ev k, ω) * Φ' k (y + t • ev k, ω)) -/ ring))
      (a0.sq.mull (cg k)) a3
    --> z : ∫ (y : Space), l k y * Φ (y, ω) ^ 2 + 2 * g k y * (Φ (y, ω) * Φ' k (y, ω)) = 0
    rw [← integral_const_mul, ← integral_add a1.sq.int a2.int, ← add_zero (∫ y, m * _), ← z,
      ← integral_add (((c1 k).sq.swap.right ω).int.const_mul _) a3.int]
    --> ⊢ ∫ (a_1 : Space), m * (a * Real.exp (-δ ((ω, a_1).2, (ω, a_1).1).1) * (Φ' k ((ω, a_1).2, (ω, a_1).1) + -g k ((ω, a_1).2, (ω, a_1).1).1 * Φ ((ω, a_1).2, (ω, a_1).1))) ^ 2 + (l k a_1 * Φ (a_1, ω) ^ 2 + 2 * g k a_1 * (Φ (a_1, ω) * Φ' k (a_1, ω))) ∂volume ≤ ∫ (a : Space), Φ' k (a, ω) ^ 2 + (l k a + g k a ^ 2) * Φ (a, ω) ^ 2 ∂volume
    refine integral_mono ((((c1 k).sq.swap.right ω).int.const_mul _).add a3.int) (a1.sq.add a2).int fun y => ?_
    --> y : Space
    --> ⊢ m * (a * Real.exp (-δ ((ω, y).2, (ω, y).1).1) * (Φ' k ((ω, y).2, (ω, y).1) + -g k ((ω, y).2, (ω, y).1).1 * Φ ((ω, y).2, (ω, y).1))) ^ 2 + (l k y * Φ (y, ω) ^ 2 + 2 * g k y * (Φ (y, ω) * Φ' k (y, ω))) ≤ Φ' k (y, ω) ^ 2 + (l k y + g k y ^ 2) * Φ (y, ω) ^ 2
    simp only [mul_pow, ha, ← mul_assoc, mul_inv_cancel₀ hm.ne']
    --> ⊢ 1 * Real.exp (-δ y) ^ 2 * (Φ' k (y, ω) + -g k y * Φ (y, ω)) ^ 2 + (l k y * Φ (y, ω) ^ 2 + 2 * g k y * Φ (y, ω) * Φ' k (y, ω)) ≤ …
    nlinarith [mul_le_of_le_one_left (sq_nonneg (Φ' k (y, ω) + -g k y * Φ (y, ω))) (le1 y)]
  have H2 := mul_le_mul_of_nonneg_left H hm.le
  --> H2 : m * (2 * b * ∫ (y : Space), (∫ (ω : Ω), (a * Real.exp (-δ (y, ω).1) * Φ (y, ω)) ^ 2 ∂μ) ^ 2) ≤ m * ∑ k, ∫ (y : Space), ∫ (ω : Ω), (a * Real.exp (-δ (y, ω).1) * (Φ' k (y, ω) + -g k (y, ω).1 * Φ (y, ω))) ^ 2 ∂μ
  rw [Finset.mul_sum] at H2
  --> H2 : … ≤ ∑ i, m * ∫ (y : Space), ∫ (ω : Ω), (a * Real.exp (-δ (y, ω).1) * (Φ' i (y, ω) + -g i (y, ω).1 * Φ (y, ω))) ^ 2 ∂μ
  replace H2 := H2.trans (Finset.sum_le_sum fun k _ => K k)
  --> H2 : … ≤ ∑ i, ((∫ (y : Space), ∫ (ω : Ω), Φ' i (y, ω) ^ 2 ∂μ) + ∫ (y : Space), (l i y + g i y ^ 2) * ∫ (ω : Ω), Φ (y, ω) ^ 2 ∂μ)
  simp only [sub_mul, Finset.sum_mul]
  --> ⊢ ∫ (y : Space), (2 * b / m * Real.exp (-δ y) ^ 4 * ∫ (ω : Ω), Φ (y, ω) ^ 2 ∂μ) * ∫ (ω : Ω), Φ (y, ω) ^ 2 ∂μ - ∑ i, (l i y + g i y ^ 2) * ∫ (ω : Ω), Φ (y, ω) ^ 2 ∂μ ≤ …
  rw [integral_sub ((c.mull (by fun_prop)).mul c.c).int (CC.sum _ c2).int, integral_finsetSum _ fun k _ => (c2 k).int,
    sub_le_iff_le_add, ← Finset.sum_add_distrib]
  --> ⊢ ∫ (a : Space), (2 * b / m * Real.exp (-δ a) ^ 4 * ∫ (y : Ω), Φ (a, y) ^ 2 ∂μ) * ∫ (y : Ω), Φ (a, y) ^ 2 ∂μ ∂volume ≤ ∑ x, ((∫ (y : Space), ∫ (ω : Ω), Φ' x (y, ω) ^ 2 ∂μ) + ∫ (a : Space), (l x a + g x a ^ 2) * ∫ (y : Ω), Φ (a, y) ^ 2 ∂μ ∂volume)
  refine le_trans (le_of_eq ?_) H2
  --> ⊢ … = m * (2 * b * ∫ (y : Space), (∫ (ω : Ω), (a * Real.exp (-δ (y, ω).1) * Φ (y, ω)) ^ 2 ∂μ) ^ 2)
  rw [← integral_const_mul, ← integral_const_mul]; congr! 2
  --> x✝ : Space
  --> ⊢ (2 * b / m * Real.exp (-δ x✝) ^ 4 * ∫ (y : Ω), Φ (x✝, y) ^ 2 ∂μ) * ∫ (y : Ω), Φ (x✝, y) ^ 2 ∂μ = m * (2 * b * (∫ (ω : Ω), (a * Real.exp (-δ (x✝, ω).1) * Φ (x✝, ω)) ^ 2 ∂μ) ^ 2)
  simp only [mul_pow, integral_const_mul, ha]; /-> ⊢ … = m * (2 * b * (m⁻¹ ^ 2 * (Real.exp (-δ x✝) ^ 2) ^ 2 * (∫ (a : Ω), Φ (x✝, a) ^ 2 ∂μ) ^ 2)) -/ field_simp
end

/-- A radial cubic spline. -/
structure Spl where
  n : ℕ
  c : ℕ → ℝ
  x : ℕ → ℝ

def Spl.f (s : Spl) (k : ℕ) (r : ℝ) : ℝ := ∑ j ∈ Finset.range s.n, s.c j * max (s.x j - r) 0 ^ k

@[fun_prop] lemma Spl.cont (s : Spl) (k) : Continuous (s.f k) := by unfold Spl.f; /-> ⊢ Continuous fun r => ∑ j ∈ Finset.range s.n, s.c j * max (s.x j - r) 0 ^ k -/ fun_prop

lemma Spl.der (s : Spl) (k : ℕ) (r) : HasDerivAt (s.f (k + 2)) (-(k + 2) * s.f (k + 1) r) r := by
  have h (u : ℝ) : HasDerivAt (fun u : ℝ => max u 0 ^ (k + 2)) ((k + 2) * max u 0 ^ (k + 1)) u := by
    refine hasDerivAt_of_hasDerivAt_of_ne' (x := 0) (g := fun u => (k + 2) * max u 0 ^ (k + 1)) (fun u hu => ?_) (by fun_prop) (by fun_prop) u
    --> hu : u ≠ 0
    rcases hu.lt_or_gt with hu | hu
    --> hu : u < 0
    · exact ((hasDerivAt_const u (0 : ℝ)).congr_of_eventuallyEq (by
        --> ⊢ (fun u => max u 0 ^ (k + 2)) =ᶠ[𝓝 u] fun x => 0
        filter_upwards [gt_mem_nhds hu] with v hv; simp [hv.le])).congr_deriv (by simp [hu.le])
    --> hu : 0 < u
    · exact ((hasDerivAt_pow (k + 2) u).congr_of_eventuallyEq (by
        --> ⊢ (fun u => max u 0 ^ (k + 2)) =ᶠ[𝓝 u] fun x => x ^ (k + 2)
        filter_upwards [lt_mem_nhds hu] with v hv; simp [hv.le])).congr_deriv (by simp [hu.le])
  unfold Spl.f; rw [Finset.mul_sum]
  --> ⊢ HasDerivAt (fun r => ∑ j ∈ Finset.range s.n, s.c j * max (s.x j - r) 0 ^ (k + 2)) (∑ i ∈ Finset.range s.n, -(↑k + 2) * (s.c i * max (s.x i - r) 0 ^ (k + 1))) r
  exact HasDerivAt.fun_sum fun j _ => (((h _).comp_const_sub (s.x j) r).const_mul (s.c j)).congr_deriv (by ring)

lemma Spl.bdd (s : Spl) (k) : ∃ M, ∀ r, 0 ≤ r → |s.f k r| ≤ M :=
  ⟨∑ j ∈ Finset.range s.n, |s.c j| * max (s.x j) 0 ^ k, fun r hr => (Finset.abs_sum_le_sum_abs _ _).trans
    (Finset.sum_le_sum fun j _ => by rw [abs_mul, abs_pow, abs_of_nonneg (le_max_right (s.x j - r) 0)]; gcongr; /-> ⊢ s.x j - r ≤ s.x j -/ linarith)⟩

lemma radial (f : ℝ → ℝ) : ∫ y : Space, f ‖y‖ = 2 * Real.pi * ∫ r in Set.Ioi 0, r * f r := by
  rw [integral_fun_norm_addHaar]; simp [Measure.real, Real.pi_nonneg]; /-> ⊢ 2 * (Real.pi * ∫ (y : ℝ) in Set.Ioi 0, y * f y) = 2 * Real.pi * ∫ (y : ℝ) in Set.Ioi 0, y * f y -/ ring

def jj (D r : ℝ) : ℝ := if r < D then r⁻¹ else 0

lemma jj_int {D : ℝ} (hD : 0 < D) (R : Space) :
    Integrable (fun y => jj D ‖y - R‖) ∧ ∫ y, jj D ‖y - R‖ = 2 * Real.pi * D := by
  have : ∫ y, jj D ‖y - R‖ = 2 * Real.pi * D := by
    rw [integral_sub_right_eq_self (fun y => jj D ‖y‖), radial, setIntegral_congr_fun (g := (Set.Iio D).indicator 1) measurableSet_Ioi,
      setIntegral_indicator measurableSet_Iio, Set.Ioi_inter_Iio]
    --> ⊢ 2 * Real.pi * ∫ (x : ℝ) in Set.Ioo 0 D, 1 x ∂volume = 2 * Real.pi * D
    · simp [hD.le]
    --> ⊢ Set.EqOn (fun r => r * jj D r) ((Set.Iio D).indicator 1) (Set.Ioi 0)
    · intro r (hr : 0 < r); /-> r : ℝ;  hr : 0 < r  ⊢ (fun r => r * jj D r) r = (Set.Iio D).indicator 1 r -/ simp [jj, Set.indicator, hr.ne']
  exact ⟨.of_integral_ne_zero (by rw [this]; positivity), this⟩

lemma inv_loc (R : Space) : LocallyIntegrable fun y => ‖y - R‖⁻¹ := fun x =>
  ⟨Metric.ball R (‖x - R‖ + 1), Metric.isOpen_ball.mem_nhds (by simp [dist_eq_norm]),
    (jj_int (D := ‖x - R‖ + 1) (by positivity) R).1.integrableOn.congr_fun
      (fun y hy => if_pos (mem_ball_iff_norm.1 hy)) measurableSet_ball⟩

variable {κ : Type} [Fintype κ] (R : κ → Space) (S : κ → Spl)

def del (y : Space) : ℝ := ∑ a, (S a).f 3 ‖y - R a‖

/-- `(Δδ + |∇δ|²) / 2`. -/
def bohm (y : Space) : ℝ := ∑ a, (3 * (S a).f 1 ‖y - R a‖ - 3 * (S a).f 2 ‖y - R a‖ / (2 * ‖y - R a‖)) +
  ‖∑ a, (3 * (S a).f 2 ‖y - R a‖ / ‖y - R a‖) • (y - R a)‖ ^ 2 / 2

@[fun_prop] lemma del_cont : Continuous (del R S) := by unfold del; /-> ⊢ Continuous fun y => ∑ a, (S a).f 3 ‖y - R a‖ -/ fun_prop

lemma ae_ne : ∀ᵐ y : Space, ∀ a, y ≠ R a := ae_all_iff.2 fun a => Measure.ae_ne _ _

lemma cusp (pos : ∀ a r, 0 ≤ r → 0 ≤ (S a).f 3 r) {b m T : ℝ} {ρ : Space → ℝ} (c : CC ρ) (h : Prim b m T (del R S) ρ) :
    ∃ F : Space → ℝ, Integrable F ∧ ∫ y, F y ≤ T ∧
      ∀ y, F y = (2 * b / m * Real.exp (-del R S y) ^ 4 * ρ y - 2 * bohm R S y) * ρ y := by
  let s (η : ℝ) (a) (y : Space) := √(‖y - R a‖ ^ 2 + η)
  have sp {η : ℝ} (hη : 0 < η) (a y) : 0 < s η a y := by positivity
  choose M hM using fun a k => (S a).bdd k
  --> M : κ → ℕ → ℝ;  hM : ∀ (a : κ) (k : ℕ) (r : ℝ), 0 ≤ r → |(S a).f k r| ≤ M a k
  have ge {η : ℝ} (hη : 0 < η) (y) : del R S y ≤ ∑ a, ((S a).f 3 (s η a y) + 3 * M a 2 * √η) := Finset.sum_le_sum fun a _ => by
    --> η : ℝ;  hη : 0 < η;  y : Space;  a : κ;  x✝ : a ∈ Finset.univ
    --> ⊢ (S a).f 3 ‖y - R a‖ ≤ (S a).f 3 (s η a y) + 3 * M a 2 * √η
    have h1 := (convex_Ici (0 : ℝ)).norm_image_sub_le_of_norm_hasDerivWithin_le (C := 3 * M a 2)
      (fun r _ => ((S a).der 1 r).hasDerivWithinAt) (fun r hr => by norm_num; exact hM a 2 r hr) (norm_nonneg (y - R a)) (sp hη a y).le
    --> h1 : ‖(S a).f (1 + 2) (s η a y) - (S a).f (1 + 2) ‖y - R a‖‖ ≤ 3 * M a 2 * ‖s η a y - ‖y - R a‖‖
    have h2 : ‖s η a y - ‖y - R a‖‖ ≤ √η := by
      rw [Real.norm_of_nonneg (sub_nonneg.2 (Real.le_sqrt_of_sq_le (by linarith))), sub_le_iff_le_add, Real.sqrt_le_left (by positivity)]
      --> ⊢ ‖y - R a‖ ^ 2 + η ≤ (√η + ‖y - R a‖) ^ 2
      nlinarith [Real.sq_sqrt hη.le, Real.sqrt_nonneg η, norm_nonneg (y - R a)]
    have := (abs_nonneg _).trans (hM a 2 0 le_rfl)
    --> this : 0 ≤ M a 2
    grw [h2] at h1; /-> h1 : ‖(S a).f (1 + 2) (s η a y) - (S a).f (1 + 2) ‖y - R a‖‖ ≤ 3 * M a 2 * √η -/ linarith [(abs_le.1 h1).1]
  let F (η : ℝ) (y : Space) := (2 * b / m * Real.exp (-∑ a, ((S a).f 3 (s η a y) + 3 * M a 2 * √η)) ^ 4 * ρ y -
    (∑ a, (6 * (S a).f 1 (s η a y) * (‖y - R a‖ / s η a y) ^ 2 - 3 * (S a).f 2 (s η a y) * (s η a y)⁻¹ * (2 - (‖y - R a‖ / s η a y) ^ 2)) +
      ‖∑ a, (3 * (S a).f 2 (s η a y) / s η a y) • (y - R a)‖ ^ 2)) * ρ y
  have n2 (y : Space) : ‖y‖ ^ 2 = y 0 ^ 2 + y 1 ^ 2 := by simp [EuclideanSpace.norm_sq_eq]
  have le {η : ℝ} (hη : 0 < η) : ∫ y, F η y ≤ T := by
    have cs (a) : Continuous (s η a) := by fun_prop
    have ne (a y) := (sp hη a y).ne'
    --> ne : ∀ (a : κ) (y : Space), s η a y ≠ 0
    have dy (a k) (y : Space) (t : ℝ) : HasDerivAt (fun t : ℝ => (y + t • ev k - R a) k) 1 t := by
      simpa [ev, -hasDerivAt_const_add_iff] using (hasDerivAt_id' t).const_add (y k)
    have ds (a k) (y : Space) (t : ℝ) : HasDerivAt (fun t : ℝ => s η a (y + t • ev k))
        ((y + t • ev k - R a) k / s η a (y + t • ev k)) t := by
      refine ((((((hasDerivAt_id' t).smul_const (ev k)).const_add y).sub_const (R a)).norm_sq.add_const η).sqrt (by positivity)).congr_deriv ?_
      --> ⊢ 2 * inner ℝ (y + t • ev k - R a) (1 • ev k) / (2 * √(‖y + t • ev k - R a‖ ^ 2 + η)) = (y + t • ev k - R a).ofLp k / s η a (y + t • ev k)
      rw [mul_div_mul_left _ _ two_ne_zero]; congr 1; /-> ⊢ inner ℝ (y + t • ev k - R a) (1 • ev k) = (y + t • ev k - R a).ofLp k -/ simp [ev, EuclideanSpace.inner_single_right]
    refine le_trans (le_of_eq ?_) (h (fun y => ∑ a, ((S a).f 3 (s η a y) + 3 * M a 2 * √η)) (fun k y => -∑ a, 3 * (S a).f 2 (s η a y) / s η a y * (y - R a) k)
      (fun k y => ∑ a, ((6 * (S a).f 1 (s η a y) + 3 * (S a).f 2 (s η a y) / s η a y) * ((y - R a) k / s η a y) ^ 2 - 3 * (S a).f 2 (s η a y) / s η a y))
      (by fun_prop) (fun k => by fun_prop (disch := exact ne _)) (fun k => by fun_prop (disch := exact ne _)) (ge hη)
      (fun k y t => ?_) fun k y t => ?_)
    --> ⊢ ∫ (y : Space), F η y = ∫ (y : Space), (2 * b / m * Real.exp (-∑ a, ((S a).f 3 (s η a y) + 3 * M a 2 * √η)) ^ 4 * ρ y - ∑ k, (∑ a, ((6 * (S a).f 1 (s η a y) + 3 * (S a).f 2 (s η a y) / s η a y) * ((y - R a).ofLp k / s η a y) ^ 2 - 3 * (S a).f 2 (s η a y) / s η a y) + (-∑ a, 3 * (S a).f 2 (s η a y) / s η a y * (y - R a).ofLp k) ^ 2)) * ρ y
    · simp only [F]; congr! 4 with y
      --> y : Space  ⊢ (long)
      rw [Finset.sum_add_distrib, Finset.sum_comm]; congr 1
      --> ⊢ ∑ a, (6 * (S a).f 1 (s η a y) * (‖y - R a‖ / s η a y) ^ 2 - 3 * (S a).f 2 (s η a y) * (s η a y)⁻¹ * (2 - (‖y - R a‖ / s η a y) ^ 2)) = ∑ y_1, ∑ x, ((6 * (S y_1).f 1 (s η y_1 y) + 3 * (S y_1).f 2 (s η y_1 y) / s η y_1 y) * ((y - R y_1).ofLp x / s η y_1 y) ^ 2 - 3 * (S y_1).f 2 (s η y_1 y) / s η y_1 y)
      · congr! 1 with a; simp only [div_pow, n2, Fin.sum_univ_two]; /-> a : κ;  a✝ : a ∈ Finset.univ  ⊢ (long) -/ ring
      --> ⊢ ‖∑ a, (3 * (S a).f 2 (s η a y) / s η a y) • (y - R a)‖ ^ 2 = ∑ x, (-∑ x_1, 3 * (S x_1).f 2 (s η x_1 y) / s η x_1 y * (y - R x_1).ofLp x) ^ 2
      · simp [n2]
    --> k : Fin 2;  y : Space;  t : ℝ
    --> ⊢ HasDerivAt (fun t => (fun y => ∑ a, ((S a).f 3 (s η a y) + 3 * M a 2 * √η)) (y + t • ev k)) ((fun y => -∑ a, 3 * (S a).f 2 (s η a y) / s η a y * (y - R a).ofLp k) (y + t • ev k)) t
    · dsimp only; rw [← Finset.sum_neg_distrib]
      --> ⊢ HasDerivAt (fun t => ∑ a, ((S a).f 3 (s η a (y + t • ev k)) + 3 * M a 2 * √η)) (∑ x, -(3 * (S x).f 2 (s η x (y + t • ev k)) / s η x (y + t • ev k) * (y + t • ev k - R x).ofLp k)) t
      exact HasDerivAt.fun_sum fun a _ => ((((S a).der 1 _).comp t (ds a k y t)).add_const _).congr_deriv (by push_cast; /-> a : κ;  x✝ : a ∈ Finset.univ  ⊢ -(1 + 2) * (S a).f 2 (s η a (y + t • ev k)) * ((y + t • ev k - R a).ofLp k / s η a (y + t • ev k)) = -(3 * (S a).f 2 (s η a (y + t • ev k)) / s η a (y + t • ev k) * (y + t • ev k - R a).ofLp k) -/ ring)
    --> k : Fin 2;  y : Space;  t : ℝ
    --> ⊢ HasDerivAt (fun t => (fun y => -∑ a, 3 * (S a).f 2 (s η a y) / s η a y * (y - R a).ofLp k) (y + t • ev k)) ((fun y => ∑ a, ((6 * (S a).f 1 (s η a y) + 3 * (S a).f 2 (s η a y) / s η a y) * ((y - R a).ofLp k / s η a y) ^ 2 - 3 * (S a).f 2 (s η a y) / s η a y)) (y + t • ev k)) t
    · simp only [← Finset.sum_neg_distrib]
      --> ⊢ HasDerivAt (fun t => ∑ x, -(3 * (S x).f 2 (s η x (y + t • ev k)) / s η x (y + t • ev k) * (y + t • ev k - R x).ofLp k)) (∑ x, ((6 * (S x).f 1 (s η x (y + t • ev k)) + 3 * (S x).f 2 (s η x (y + t • ev k)) / s η x (y + t • ev k)) * ((y + t • ev k - R x).ofLp k / s η x (y + t • ev k)) ^ 2 - 3 * (S x).f 2 (s η x (y + t • ev k)) / s η x (y + t • ev k))) t
      refine HasDerivAt.fun_sum fun a _ => ((((((S a).der 0 _).comp t (ds a k y t)).const_mul 3).fun_div (ds a k y t) (ne _ _)).fun_mul (dy a k y t)).fun_neg.congr_deriv ?_
      --> a : κ;  x✝ : a ∈ Finset.univ  ⊢ (long)
      have := ne a (y + t • ev k)
      --> this : s η a (y + t • ev k) ≠ 0  ⊢ (long)
      simp only [Function.comp, zero_add, Nat.cast_zero]; field_simp; /-> ⊢ -(3 * ((y + t • ev k - R a).ofLp k ^ 2 * (-(2 * (S a).f 1 (s η a (y + t • ev k)) * s η a (y + t • ev k)) - (S a).f 2 (s η a (y + t • ev k))) + s η a (y + t • ev k) ^ 2 * (S a).f 2 (s η a (y + t • ev k)))) = (y + t • ev k - R a).ofLp k ^ 2 * ((S a).f 1 (s η a (y + t • ev k)) * s η a (y + t • ev k) * 6 + 3 * (S a).f 2 (s η a (y + t • ev k))) - 3 * s η a (y + t • ev k) ^ 2 * (S a).f 2 (s η a (y + t • ev k)) -/ ring
  let B (y : Space) := (|2 * b / m| * 1 ^ 4 * |ρ y| + (∑ a, (6 * M a 1 * 1 ^ 2 + 3 * M a 2 * ‖y - R a‖⁻¹ * 2) + (∑ a, 3 * M a 2 * 1) ^ 2)) * |ρ y|
  have ca : CC fun y => |ρ y| := ⟨c.c.abs, c.s.abs⟩
  have iB : Integrable B := by
    refine ca.intl ((Continuous.locallyIntegrable (continuous_const.mul ca.c)).add (.add ?_ (locallyIntegrable_const _)))
    --> ⊢ LocallyIntegrable (fun y => ∑ a, (6 * M a 1 * 1 ^ 2 + 3 * M a 2 * ‖y - R a‖⁻¹ * 2)) volume
    refine locallyIntegrable_finsetSum _ fun a _ => (locallyIntegrable_const _).add ?_
    --> a : κ;  x✝ : a ∈ Finset.univ  ⊢ LocallyIntegrable (fun y => 3 * M a 2 * ‖y - R a‖⁻¹ * 2) volume
    simp only [mul_right_comm _ _ (2 : ℝ)]; /-> ⊢ LocallyIntegrable (fun y => 3 * 2 * M a 2 * ‖y - R a‖⁻¹) volume -/ exact (inv_loc (R a)).smul (3 * 2 * M a 2)
  have bd {η : ℝ} (hη : 0 < η) : ∀ᵐ y, ‖F η y‖ ≤ B y := by
    filter_upwards [ae_ne R] with y hy
    --> y : Space;  hy : ∀ (a : κ), y ≠ R a
    have r0 (a) : 0 < ‖y - R a‖ := by simpa [sub_eq_zero] using hy a
    have rs (a) : ‖y - R a‖ ≤ s η a y := Real.le_sqrt_of_sq_le (by linarith)
    have q0 (a) : 0 ≤ ‖y - R a‖ / s η a y := by positivity
    have q1 (a) : ‖y - R a‖ / s η a y ≤ 1 := (div_le_one (sp hη a y)).2 (rs a)
    have m1 (a k) := hM a k _ (sp hη a y).le
    --> m1 : ∀ (a : κ) (k : ℕ), |(S a).f k (s η a y)| ≤ M a k
    have m0 (a k) := (abs_nonneg _).trans (m1 a k)
    --> m0 : ∀ (a : κ) (k : ℕ), 0 ≤ M a k
    simp only [F, B]; rw [Real.norm_eq_abs, abs_mul]; gcongr
    --> ⊢ |2 * b / m * Real.exp (-∑ a, ((S a).f 3 (s η a y) + 3 * M a 2 * √η)) ^ 4 * ρ y - (∑ a, (6 * (S a).f 1 (s η a y) * (‖y - R a‖ / s η a y) ^ 2 - 3 * (S a).f 2 (s η a y) * (s η a y)⁻¹ * (2 - (‖y - R a‖ / s η a y) ^ 2)) + ‖∑ a, (3 * (S a).f 2 (s η a y) / s η a y) • (y - R a)‖ ^ 2)| ≤ |2 * b / m| * 1 ^ 4 * |ρ y| + (∑ a, (6 * M a 1 * 1 ^ 2 + 3 * M a 2 * ‖y - R a‖⁻¹ * 2) + (∑ a, 3 * M a 2 * 1) ^ 2)
    refine (abs_sub _ _).trans (add_le_add ?_ ((abs_add_le _ _).trans (add_le_add ?_ ?_)))
    --> ⊢ |2 * b / m * Real.exp (-∑ a, ((S a).f 3 (s η a y) + 3 * M a 2 * √η)) ^ 4 * ρ y| ≤ |2 * b / m| * 1 ^ 4 * |ρ y|
    · rw [abs_mul, abs_mul, abs_pow, Real.abs_exp]; gcongr
      --> ⊢ Real.exp (-∑ a, ((S a).f 3 (s η a y) + 3 * M a 2 * √η)) ≤ 1
      simpa using (Finset.sum_nonneg fun a (_ : a ∈ Finset.univ) => pos a _ (norm_nonneg (y - R a))).trans (ge hη y)
    --> ⊢ |∑ a, (6 * (S a).f 1 (s η a y) * (‖y - R a‖ / s η a y) ^ 2 - 3 * (S a).f 2 (s η a y) * (s η a y)⁻¹ * (2 - (‖y - R a‖ / s η a y) ^ 2))| ≤ ∑ a, (6 * M a 1 * 1 ^ 2 + 3 * M a 2 * ‖y - R a‖⁻¹ * 2)
    · refine (Finset.abs_sum_le_sum_abs _ _).trans (Finset.sum_le_sum fun a _ => (abs_sub _ _).trans ?_)
      --> a : κ;  x✝ : a ∈ Finset.univ  ⊢ |…| + |…| ≤ 6 * M a 1 * 1 ^ 2 + 3 * M a 2 * ‖y - R a‖⁻¹ * 2
      have := m0 a 1; have := m0 a 2; have := r0 a
      --> this✝¹ : 0 ≤ M a 1;  this✝ : 0 ≤ M a 2;  this : 0 < ‖y - R a‖
      simp only [abs_mul, abs_pow, abs_inv, abs_of_pos (sp hη a y), abs_of_nonneg (q0 a), Nat.abs_ofNat]; gcongr
      --> ⊢ |(S a).f 1 (s η a y)| ≤ M a 1
      exacts [m1 a 1, q1 a, m1 a 2, rs a, abs_le.2 ⟨by nlinarith [q0 a, q1 a], by nlinarith⟩]
    --> ⊢ |‖∑ a, (3 * (S a).f 2 (s η a y) / s η a y) • (y - R a)‖ ^ 2| ≤ (∑ a, 3 * M a 2 * 1) ^ 2
    · rw [abs_pow, abs_norm]; gcongr
      --> ⊢ ‖∑ a, (3 * (S a).f 2 (s η a y) / s η a y) • (y - R a)‖ ≤ ∑ a, 3 * M a 2 * 1
      refine norm_sum_le_of_le _ fun a _ => ?_
      --> a : κ;  x✝ : a ∈ Finset.univ  ⊢ ‖(3 * (S a).f 2 (s η a y) / s η a y) • (y - R a)‖ ≤ 3 * M a 2 * 1
      have := m0 a 2
      --> this : 0 ≤ M a 2
      rw [norm_smul, Real.norm_eq_abs, abs_div, abs_mul, abs_of_pos (sp hη a y), div_mul_eq_mul_div, mul_div_assoc, Nat.abs_ofNat]
      --> ⊢ 3 * |(S a).f 2 (s η a y)| * (‖y - R a‖ / s η a y) ≤ 3 * M a 2 * 1
      gcongr; /-> ⊢ |(S a).f 2 (s η a y)| ≤ M a 2 -/ exacts [m1 a 2, q1 a]
  have u : Tendsto (fun n : ℕ => 1 / ((n : ℝ) + 1)) atTop (𝓝 0) := tendsto_one_div_add_atTop_nhds_zero_nat
  have up (n : ℕ) : 0 < 1 / ((n : ℝ) + 1) := by positivity
  have lim : ∀ᵐ y, Tendsto (fun n : ℕ => F (1 / ((n : ℝ) + 1)) y) atTop
      (𝓝 ((2 * b / m * Real.exp (-del R S y) ^ 4 * ρ y - 2 * bohm R S y) * ρ y)) := by
    filter_upwards [ae_ne R] with y hy
    --> y : Space;  hy : ∀ (a : κ), y ≠ R a
    have r0 (a) : ‖y - R a‖ ≠ 0 := by simpa [sub_eq_zero] using hy a
    have s0 (a) : s 0 a y = ‖y - R a‖ := by simp [s]
    have cs (a) : Continuous fun η => s η a y := by fun_prop
    have ne (a) : s 0 a y ≠ 0 := s0 a ▸ r0 a
    have : ContinuousAt (fun η => F η y) 0 := by
      refine (ContinuousAt.sub (Continuous.continuousAt (by fun_prop)) (.add (tendsto_finsetSum _ fun a _ => ContinuousAt.tendsto ?_)
        (.pow (.norm (tendsto_finsetSum _ fun a _ => ContinuousAt.tendsto ?_)) _))).mul continuousAt_const <;> fun_prop (disch := exact ne a)
    convert this.tendsto.comp u using 2
    --> x✝ : ℕ  ⊢ F (1 / (↑x✝ + 1)) y = ((fun η => F η y) ∘ fun n => 1 / (↑n + 1)) x✝
    · rfl
    --> ⊢ (2 * b / m * Real.exp (-del R S y) ^ 4 * ρ y - 2 * bohm R S y) * ρ y = F 0 y
    simp only [F, s0, del, bohm, div_self (r0 _), Real.sqrt_zero, mul_zero, add_zero]; rw [mul_add, Finset.mul_sum]; congr 3
    --> ⊢ ∑ i, 2 * (3 * (S i).f 1 ‖y - R i‖ - 3 * (S i).f 2 ‖y - R i‖ / (2 * ‖y - R i‖)) = ∑ x, (6 * (S x).f 1 ‖y - R x‖ * 1 ^ 2 - 3 * (S x).f 2 ‖y - R x‖ * ‖y - R x‖⁻¹ * (2 - 1 ^ 2))
    · congr! 1; /-> x✝ : κ;  a✝ : x✝ ∈ Finset.univ  ⊢ 2 * (3 * (S x✝).f 1 ‖y - R x✝‖ - 3 * (S x✝).f 2 ‖y - R x✝‖ / (2 * ‖y - R x✝‖)) = 6 * (S x✝).f 1 ‖y - R x✝‖ * 1 ^ 2 - 3 * (S x✝).f 2 ‖y - R x✝‖ * ‖y - R x✝‖⁻¹ * (2 - 1 ^ 2) -/ ring
    --> ⊢ 2 * (‖∑ a, (3 * (S a).f 2 ‖y - R a‖ / ‖y - R a‖) • (y - R a)‖ ^ 2 / 2) = ‖∑ x, (3 * (S x).f 2 ‖y - R x‖ / ‖y - R x‖) • (y - R x)‖ ^ 2
    · ring
  have me (η) : AEStronglyMeasurable (F η) volume := by
    have := c.c.measurable
    --> this : Measurable ρ
    have hm := fun a k => ((S a).cont k).measurable
    --> hm : ∀ (a : κ) (k : ℕ), Measurable ((S a).f k)
    apply Measurable.aestronglyMeasurable; /-> ⊢ Measurable (F η) -/ fun_prop
  refine ⟨_, iB.mono' (aestronglyMeasurable_of_tendsto_ae _ (fun n => me _) lim) ?_,
    le_of_tendsto' (tendsto_integral_of_dominated_convergence B (fun n => me _) iB (fun n => bd (up n)) lim) fun n => le (up n), fun _ => rfl⟩
  --> ⊢ ∀ᵐ (a : Space), ‖(2 * b / m * Real.exp (-del R S a) ^ 4 * ρ a - 2 * bohm R S a) * ρ a‖ ≤ B a
  filter_upwards [lim, ae_all_iff.2 fun n => bd (up n)] with y h1 h2
  --> y : Space
  --> h1 : Tendsto (fun n => F (1 / (↑n + 1)) y) atTop (𝓝 ((2 * b / m * Real.exp (-del R S y) ^ 4 * ρ y - 2 * bohm R S y) * ρ y))
  --> h2 : ∀ (i : ℕ), ‖F (1 / (↑i + 1)) y‖ ≤ B y
  --> ⊢ ‖(2 * b / m * Real.exp (-del R S y) ^ 4 * ρ y - 2 * bohm R S y) * ρ y‖ ≤ B y
  exact le_of_tendsto' h1.norm h2

end DL
end

/-! ## The kinetic inequality for one spin, with the electrons of the other spin held fixed -/
noncomputable section
namespace DL
open Function

variable {κ : Type} [Fintype κ] {R : κ → Space} {S : κ → Spl} {b : ℝ}

/-- `C` bounds the price of the one-body potential `-Q`. -/
def Cost (R : κ → Space) (S : κ → Spl) (Q : Space → ℝ) (C : ℝ) : Prop :=
  ∃ c : Space → ℝ, (Integrable c ∧ ∫ y, c y ≤ C) ∧
    ∀ y, (∀ a, y ≠ R a) → Real.exp (4 * del R S y) * max (Q y + bohm R S y) 0 ^ 2 ≤ c y

lemma CC.prod {X Y : Type} [TopologicalSpace X] [TopologicalSpace Y] [T2Space X] [T2Space Y] {f : X → ℝ} {g : Y → ℝ}
    (hf : CC f) (hg : CC g) : CC fun p : X × Y => f p.1 * g p.2 :=
  ⟨hf.c.fst'.mul hg.c.snd', HasCompactSupport.intro (IsCompact.prod hf.s hg.s) fun p hp => by
    --> ⊢ f p.1 * g p.2 = 0
    by_contra h; /-> h : ¬f p.1 * g p.2 = 0  ⊢ False -/ exact hp ⟨subset_tsupport _ (left_ne_zero_of_mul h), subset_tsupport _ (right_ne_zero_of_mul h)⟩⟩

section
variable {ι : Type} [Fintype ι] [DecidableEq ι]

lemma split (i : ι) : ∃ e : Space × ({j // ¬j = i} → Space) ≃ₜ (ι → Space), MeasurePreserving e (volume.prod volume) volume ∧
    (∀ p, e p i = p.1) ∧ ∀ p y, update (e p) i y = e (y, p.2) := by
  refine ⟨((Homeomorph.funUnique {j // j = i} Space).symm.prodCongr (.refl _)).trans
    (Homeomorph.piEquivPiSubtypeProd (· = i) fun _ => Space).symm, ?_, fun p => ?_, fun p y => ?_⟩
  --> ⊢ MeasurePreserving (⇑(((Homeomorph.funUnique { j // j = i } Space).symm.prodCongr (Homeomorph.refl ({ j // ¬j = i } → Space))).trans (Homeomorph.piEquivPiSubtypeProd (fun x => x = i) fun x => Space).symm)) (volume.prod volume) volume
  · have h1 := (volume_preserving_piEquivPiSubtypeProd (fun _ : ι => Space) (· = i)).symm
    --> h1 : MeasurePreserving (⇑(MeasurableEquiv.piEquivPiSubtypeProd (fun x => Space) fun x => x = i).symm) volume volume
    have h2 := (volume_preserving_funUnique {j // j = i} Space).symm.prod (.id (volume : Measure ({j // ¬j = i} → Space)))
    --> h2 : MeasurePreserving (Prod.map (⇑(MeasurableEquiv.funUnique { j // j = i } Space).symm) id) (volume.prod volume) (volume.prod volume)
    refine h1.comp (f := Prod.map (MeasurableEquiv.funUnique {j // j = i} Space).symm id) ?_
    --> ⊢ MeasurePreserving (Prod.map (⇑(MeasurableEquiv.funUnique { j // j = i } Space).symm) id) (volume.prod volume) volume
    rw [Measure.volume_eq_prod]; /-> ⊢ MeasurePreserving … (volume.prod volume) (volume.prod volume) -/ convert h2
  --> p : Space × ({ j // ¬j = i } → Space)
  --> ⊢ (((Homeomorph.funUnique { j // j = i } Space).symm.prodCongr (Homeomorph.refl ({ j // ¬j = i } → Space))).trans (Homeomorph.piEquivPiSubtypeProd (fun x => x = i) fun x => Space).symm) p i = p.1
  · simp
  --> p : Space × ({ j // ¬j = i } → Space);  y : Space
  --> ⊢ update ((((Homeomorph.funUnique { j // j = i } Space).symm.prodCongr (Homeomorph.refl ({ j // ¬j = i } → Space))).trans (Homeomorph.piEquivPiSubtypeProd (fun x => x = i) fun x => Space).symm) p) i y = (((Homeomorph.funUnique { j // j = i } Space).symm.prodCongr (Homeomorph.refl ({ j // ¬j = i } → Space))).trans (Homeomorph.piEquivPiSubtypeProd (fun x => x = i) fun x => Space).symm) (y, p.2)
  · funext j; /-> j : ι  ⊢ update … i y j = … (y, p.2) j -/ by_cases h : j = i <;> simp [h]

lemma int_one {F : (ι → Space) → ℝ} (h : CC F) {Q : Space → ℝ} (hQ : LocallyIntegrable Q) (i : ι) :
    Integrable fun x => Q (x i) * F x := by
  obtain ⟨e, he, e1, -⟩ := split i
  --> e : Space × ({ j // ¬j = i } → Space) ≃ₜ (ι → Space)
  --> he : MeasurePreserving (⇑e) (volume.prod volume) volume
  --> e1 : ∀ (p : Space × ({ j // ¬j = i } → Space)), e p i = p.1
  rw [← he.integrable_comp_emb e.measurableEmbedding]
  --> ⊢ Integrable ((fun x => Q (x i) * F x) ∘ ⇑e) (volume.prod volume)
  simpa [comp_def, e1] using (h.homeo e).int2 (μ := volume) hQ (locallyIntegrable_const 1)

variable {χ : (ι → Space) → ℝ}

lemma bessel (h : CC χ) (anti : ∀ i j, i ≠ j → ∀ x, χ (x ∘ Equiv.swap i j) = -χ x) {f : Space → ℝ} (hf : CC f) (i : ι)
    (e : Space × ({j // ¬j = i} → Space) ≃ₜ (ι → Space)) (he : MeasurePreserving e (volume.prod volume) volume)
    (e1 : ∀ p, e p i = p.1) (e2 : ∀ p y, update (e p) i y = e (y, p.2)) :
    Fintype.card ι * ∫ ω, (∫ y, f y * χ (e (y, ω))) ^ 2 ≤ (∫ x, χ x ^ 2) * ∫ y, f y ^ 2 := by
  obtain ⟨G, hG⟩ : ∃ G : ι → (ι → Space) → ℝ, ∀ i x, G i x = f (x i) * ∫ y, f y * χ (update x i y) := ⟨_, fun _ _ => rfl⟩
  have cG (i) : CC (G i) := by
    obtain ⟨e, he, e1, e2⟩ := split i
    --> he✝ : MeasurePreserving (⇑e✝) (volume.prod volume) volume
    --> e1✝ : ∀ (p : Space × ({ j // ¬j = i✝ } → Space)), e✝ p i✝ = p.1
    --> e2✝ : ∀ (p : Space × ({ j // ¬j = i✝ } → Space)) (y : Space), update (e✝ p) i✝ y = e✝ (y, p.2)
    --> e : Space × ({ j // ¬j = i } → Space) ≃ₜ (ι → Space)
    --> e1 : ∀ (p : Space × ({ j // ¬j = i } → Space)), e p i = p.1
    --> e2 : ∀ (p : Space × ({ j // ¬j = i } → Space)) (y : Space), update (e p) i y = e (y, p.2)
    have : CC fun p => G i (e p) := by
      simpa only [hG, e1, e2] using hf.prod ((h.homeo e).swap.par (μ := volume) hf.c.locallyIntegrable)
    simpa using this.homeo e.symm
  have key (i) (e : Space × ({j // ¬j = i} → Space) ≃ₜ (ι → Space)) (he : MeasurePreserving e (volume.prod volume) volume)
      (e1 : ∀ p, e p i = p.1) (e2 : ∀ p y, update (e p) i y = e (y, p.2)) {F} (hF : CC F) :
      ∫ x, G i x * F x = ∫ ω, (∫ y, f y * χ (e (y, ω))) * ∫ y, f y * F (e (y, ω)) := by
    rw [← he.integral_comp e.measurableEmbedding, integral_prod_symm _ (((cG i).mul hF.c).homeo e).int]
    --> ⊢ ∫ (y : { j // ¬j = i } → Space), ∫ (x : Space), G i (e (x, y)) * F (e (x, y)) ∂volume ∂volume = …
    congr! 2 with ω
    --> x✝ : { j // ¬j = i } → Space
    --> ⊢ ∫ (x : Space), G i (e (x, x✝)) * F (e (x, x✝)) ∂volume = (∫ (y : Space), f y * χ (e (y, x✝))) * ∫ (y : Space), f y * F (e (y, x✝))
    simp only [hG, e1, e2]; rw [← integral_const_mul]; congr! 2; /-> x✝ : Space  ⊢ (f x✝ * ∫ (y : Space), f y * χ (e (y, x✝¹))) * F (e (x✝, x✝¹)) = (∫ (y : Space), f y * χ (e (y, x✝¹))) * (f x✝ * F (e (x✝, x✝¹))) -/ ring
  obtain ⟨a, ha⟩ : ∃ a, ∫ x, G i x * χ x = a := ⟨_, rfl⟩
  have h1 (j) : ∫ x, G j x * χ x = a := by
    by_cases hj : j = i
    --> hj : j = i
    · rw [hj, ha]
    --> hj : ¬j = i
    rw [← ha, ← (volume_measurePreserving_piCongrLeft (fun _ : ι => Space) (Equiv.swap j i)).symm.integral_comp']
    --> ⊢ ∫ (x : ι → Space), G j ((MeasurableEquiv.piCongrLeft (fun x => Space) (Equiv.swap j i)).symm x) * χ ((MeasurableEquiv.piCongrLeft (fun x => Space) (Equiv.swap j i)).symm x) = ∫ (x : ι → Space), G i x * χ x
    congr! 2 with x
    --> x : ι → Space  ⊢ … = G i x * χ x
    change G j (x ∘ Equiv.swap j i) * χ (x ∘ Equiv.swap j i) = _
    --> ⊢ G j (x ∘ ⇑(Equiv.swap j i)) * χ (x ∘ ⇑(Equiv.swap j i)) = G i x * χ x
    have this (y) : update (x ∘ Equiv.swap j i) j y = update x i y ∘ Equiv.swap j i := by rw [update_comp_equiv]; /-> ⊢ update (x ∘ ⇑(Equiv.swap j i)) j y = update (x ∘ ⇑(Equiv.swap j i)) ((Equiv.symm (Equiv.swap j i)) i) y -/ simp
    simp [hG, this, anti j i hj, integral_neg]
  have h2 (j k) : ∫ x, G j x * G k x = if j = k then (∫ y, f y ^ 2) * a else 0 := by
    obtain ⟨e, he, e1, e2⟩ := split j
    --> he✝ : MeasurePreserving (⇑e✝) (volume.prod volume) volume
    --> e1✝ : ∀ (p : Space × ({ j // ¬j = i } → Space)), e✝ p i = p.1
    --> e2✝ : ∀ (p : Space × ({ j // ¬j = i } → Space)) (y : Space), update (e✝ p) i y = e✝ (y, p.2)
    --> e : Space × ({ j_1 // ¬j_1 = j } → Space) ≃ₜ (ι → Space)
    --> e1 : ∀ (p : Space × ({ j_1 // ¬j_1 = j } → Space)), e p j = p.1
    --> e2 : ∀ (p : Space × ({ j_1 // ¬j_1 = j } → Space)) (y : Space), update (e p) j y = e (y, p.2)
    rw [key j e he e1 e2 (cG k)]
    --> ⊢ ∫ (ω : { j_1 // ¬j_1 = j } → Space), (∫ (y : Space), f y * χ (e (y, ω))) * ∫ (y : Space), f y * G k (e (y, ω)) = …
    split_ifs with hjk
    --> hjk : j = k  ⊢ … = (∫ (y : Space), f y ^ 2) * a
    · subst hjk
      --> ⊢ ∫ (ω : { j_1 // ¬j_1 = j } → Space), (∫ (y : Space), f y * χ (e (y, ω))) * ∫ (y : Space), f y * G j (e (y, ω)) = (∫ (y : Space), f y ^ 2) * a
      rw [← h1 j, key j e he e1 e2 h, ← integral_const_mul]
      --> ⊢ … = ∫ (a : { j_1 // ¬j_1 = j } → Space), (∫ (y : Space), f y ^ 2) * ((∫ (y : Space), f y * χ (e (y, a))) * ∫ (y : Space), f y * χ (e (y, a)))
      simp only [hG, e1, e2, ← mul_assoc (f _), integral_mul_const, pow_two]; congr! 2; /-> x✝ : { j_1 // ¬j_1 = j } → Space  ⊢ (∫ (y : Space), f y * χ (e (y, x✝))) * ((∫ (a : Space), f a * f a) * ∫ (y : Space), f y * χ (e (y, x✝))) = (∫ (y : Space), f y * f y) * ((∫ (y : Space), f y * χ (e (y, x✝))) * ∫ (y : Space), f y * χ (e (y, x✝))) -/ ring
    --> hjk : ¬j = k
    --> ⊢ ∫ (ω : { j_1 // ¬j_1 = j } → Space), (∫ (y : Space), f y * χ (e (y, ω))) * ∫ (y : Space), f y * G k (e (y, ω)) = 0
    refine integral_eq_zero_of_ae (ae_of_all _ fun ω => mul_eq_zero_of_right _ ?_)
    --> ω : { j_1 // ¬j_1 = j } → Space  ⊢ ∫ (y : Space), f y * G k (e (y, ω)) = 0
    obtain ⟨x, hx⟩ : ∃ x, ∀ y, e (y, ω) = update x j y := ⟨e (0, ω), fun y => (e2 (0, ω) y).symm⟩
    simp only [hx, hG, update_of_ne (Ne.symm hjk), ← integral_const_mul]
    --> ⊢ ∫ (y : Space) (a : Space), f y * (f (x k) * (f a * χ (update (update x j y) k a))) = 0
    have c := (hf.prod hf).mul (g := fun p => f (x k) * χ (update (update x j p.1) k p.2))
      (continuous_const.mul (h.c.comp (by fun_prop)))
    --> c : CC fun x_1 => f x_1.1 * f x_1.2 * (f (x k) * χ (update (update x j x_1.1) k x_1.2))
    have sw := integral_integral_swap (μ := volume) (ν := volume) (f := fun y z => f y * (f (x k) * (f z * χ (update (update x j y) k z))))
      (c.int.congr (ae_of_all _ fun p => by simp only [uncurry]; /-> p : Space × Space  ⊢ f p.1 * f p.2 * (f (x k) * χ (update (update x j p.1) k p.2)) = f p.1 * (f (x k) * (f p.2 * χ (update (update x j p.1) k p.2))) -/ ring))
    --> sw : ∫ (x_1 : Space) (y : Space), f x_1 * (f (x k) * (f y * χ (update (update x j x_1) k y))) = ∫ (y : Space) (x_1 : Space), f x_1 * (f (x k) * (f y * χ (update (update x j x_1) k y)))
    have an (y z) : f y * (f (x k) * (f z * χ (update (update x j y) k z))) = -(f z * (f (x k) * (f y * χ (update (update x j z) k y)))) := by
      have : update (update x j y) k z = update (update x j z) k y ∘ Equiv.swap j k := by
        funext l; simp only [comp, update_apply, Equiv.swap_apply_def]; /-> l : ι  ⊢ (if l = k then z else if l = j then y else x l) = if (if l = j then k else if l = k then j else l) = k then y else if (if l = j then k else if l = k then j else l) = j then z else x (if l = j then k else if l = k then j else l) -/ grind
      rw [this, anti j k hjk]; /-> ⊢ f y * (f (x k) * (f z * -χ (update (update x j z) k y))) = … -/ ring
    conv_rhs at sw => enter [2, z, 2, y]; rw [an]
    --> sw : … = ∫ (z : Space) (y : Space), -(f z * (f (x k) * (f y * χ (update (update x j z) k y))))
    simp only [integral_neg] at sw; /-> sw : … = -∫ (x_1 : Space) (y : Space), f x_1 * (f (x k) * (f y * χ (update (update x j x_1) k y))) -/ linarith
  have a0 : 0 ≤ a := by rw [← ha, key i e he e1 e2 h]; /-> ⊢ 0 ≤ ∫ (ω : { j // ¬j = i } → Space), (∫ (y : Space), f y * χ (e (y, ω))) * ∫ (y : Space), f y * χ (e (y, ω)) -/ exact integral_nonneg fun _ => mul_self_nonneg _
  have c := CC.sum .univ cG
  --> c : CC fun x => ∑ i, G i x
  have s1 : ∫ x, (∑ j, G j x) * χ x = Fintype.card ι * a := by
    simp only [Finset.sum_mul]; rw [integral_finsetSum _ fun j _ => ((cG j).mul h.c).int]; /-> ⊢ ∑ i, ∫ (a : ι → Space), G i a * χ a ∂volume = ↑(Fintype.card ι) * a -/ simp [h1]
  have s2 : ∫ x, (∑ j, G j x) ^ 2 = Fintype.card ι * ((∫ y, f y ^ 2) * a) := by
    simp only [pow_two (Finset.sum _ _), Finset.sum_mul_sum]
    --> ⊢ ∫ (x : ι → Space), ∑ i, ∑ j, G i x * G j x = ↑(Fintype.card ι) * ((∫ (y : Space), f y ^ 2) * a)
    rw [integral_finsetSum _ fun j _ => (CC.sum _ fun k => (cG j).mul (cG k).c).int]
    --> ⊢ ∑ i, ∫ (a : ι → Space), ∑ i_1, G i a * G i_1 a ∂volume = ↑(Fintype.card ι) * ((∫ (y : Space), f y ^ 2) * a)
    simp [integral_finsetSum _ fun k _ => ((cG _).mul (cG k).c).int, h2]
  have d := discrim_le_zero (a := ∫ x, (∑ j, G j x) ^ 2) (b := 2 * ∫ x, (∑ j, G j x) * χ x) (c := ∫ x, χ x ^ 2) fun t => by
    --> t : ℝ
    --> ⊢ 0 ≤ (∫ (x : ι → Space), (∑ j, G j x) ^ 2) * (t * t) + (2 * ∫ (x : ι → Space), (∑ j, G j x) * χ x) * t + ∫ (x : ι → Space), χ x ^ 2
    have i1 := c.sq.mul (continuous_const (y := t * t))
    --> i1 : CC fun x => (∑ i, G i x) ^ 2 * (t * t)
    have i2 := ((c.mul h.c).mull (continuous_const (y := 2))).mul (continuous_const (y := t))
    --> i2 : CC fun x => 2 * ((∑ i, G i x) * χ x) * t
    rw [← integral_const_mul, ← integral_mul_const, ← integral_mul_const, ← integral_add i1.int i2.int, ← integral_add (i1.add i2).int h.sq.int]
    --> ⊢ 0 ≤ ∫ (a : ι → Space), (∑ i, G i a) ^ 2 * (t * t) + 2 * ((∑ i, G i a) * χ a) * t + χ a ^ 2 ∂volume
    exact integral_nonneg fun x => (sq_nonneg ((∑ j, G j x) * t + χ x)).trans_eq (by ring)
  --> d : discrim (∫ (x : ι → Space), (∑ j, G j x) ^ 2) (2 * ∫ (x : ι → Space), (∑ j, G j x) * χ x) (∫ (x : ι → Space), χ x ^ 2) ≤ 0
  rw [s1, s2, discrim] at d
  --> d : (2 * (↑(Fintype.card ι) * a)) ^ 2 - 4 * (↑(Fintype.card ι) * ((∫ (y : Space), f y ^ 2) * a)) * ∫ (x : ι → Space), χ x ^ 2 ≤ 0
  rw [key i e he e1 e2 h] at ha
  --> ha : ∫ (ω : { j // ¬j = i } → Space), (∫ (y : Space), f y * χ (e (y, ω))) * ∫ (y : Space), f y * χ (e (y, ω)) = a
  simp only [← pow_two] at ha
  --> ha : ∫ (ω : { j // ¬j = i } → Space), (∫ (y : Space), f y * χ (e (y, ω))) ^ 2 = a
  rw [ha]
  --> ⊢ ↑(Fintype.card ι) * a ≤ (∫ (x : ι → Space), χ x ^ 2) * ∫ (y : Space), f y ^ 2
  have p : 0 ≤ (∫ x, χ x ^ 2) * ∫ y, f y ^ 2 := by positivity
  by_contra! hh
  --> hh : (∫ (x : ι → Space), χ x ^ 2) * ∫ (y : Space), f y ^ 2 < ↑(Fintype.card ι) * a  ⊢ False
  nlinarith [mul_lt_mul_of_pos_left hh (p.trans_lt hh)]

lemma fermi (hb : 0 < b) (C : Cert (b ^ 2 / 3)) (pos : ∀ a r, 0 ≤ r → 0 ≤ (S a).f 3 r) (h : CC χ)
    (anti : ∀ i j, i ≠ j → ∀ x, χ (x ∘ Equiv.swap i j) = -χ x) {χ' : ι → Fin 2 → (ι → Space) → ℝ} (h' : ∀ i k, CC (χ' i k))
    (hd : ∀ i k x, LD k (fun y => Real.exp (del R S y) * χ (update x i y)) fun y => χ' i k (update x i y))
    {Q : Space → ℝ} (hQ : LocallyIntegrable Q) {K : ℝ} (hK : Cost R S Q K) :
    ∫ x, (∑ i, (Q (x i) * (Real.exp (del R S (x i)) * χ x) ^ 2 - (∑ k, χ' i k x ^ 2) / 2) - K / (4 * b) * χ x ^ 2) ≤ 0 := by
  have hu (i) : CC fun x : ι → Space => Real.exp (del R S (x i)) * χ x := h.mull (by fun_prop)
  obtain ⟨c, ⟨ic, hc⟩, hc'⟩ := hK
  --> c : Space → ℝ
  --> hc' : ∀ (y : Space), (∀ (a : κ), y ≠ R a) → Real.exp (4 * del R S y) * max (Q y + bohm R S y) 0 ^ 2 ≤ c y
  --> ic : Integrable c volume;  hc : ∫ (y : Space), c y ≤ K
  have K0 : 0 ≤ K := le_trans (integral_nonneg_of_ae <| (ae_ne R).mono fun y hy => le_trans (by dsimp; positivity) (hc' y hy)) hc
  rcases (show 0 ≤ ∫ x, χ x ^ 2 by positivity).eq_or_lt with z | z
  --> z : 0 = ∫ (x : ι → Space), χ x ^ 2
  · refine integral_nonpos_of_ae (((integral_eq_zero_iff_of_nonneg (fun x => sq_nonneg (χ x)) h.sq.int).1 z.symm).mono fun x hx => ?_)
    --> x : ι → Space;  hx : (fun x => χ x ^ 2) x = 0 x  ⊢ (fun x => …) x ≤ 0 x
    simp [sq_eq_zero_iff.1 hx]; /-> ⊢ 0 ≤ ∑ x_1, (χ' x_1 0 x ^ 2 + χ' x_1 1 x ^ 2) / 2 -/ positivity
  --> z : 0 < ∫ (x : ι → Space), χ x ^ 2
  obtain ⟨m, hm⟩ : ∃ m, m = (∫ x, χ x ^ 2) / Fintype.card ι := ⟨_, rfl⟩
  have one (i) : ∫ x, Q (x i) * (Real.exp (del R S (x i)) * χ x) ^ 2 ≤ (∫ x, (∑ k, χ' i k x ^ 2) / 2) + m * (K / (4 * b)) := by
    have n0 : (0 : ℝ) < Fintype.card ι := Nat.cast_pos.2 (Fintype.card_pos_iff.2 ⟨i⟩)
    have m0 : 0 < m := hm ▸ div_pos z n0
    obtain ⟨e, he, e1, e2⟩ := split i
    --> e : Space × ({ j // ¬j = i } → Space) ≃ₜ (ι → Space)
    --> he : MeasurePreserving (⇑e) (volume.prod volume) volume
    --> e1 : ∀ (p : Space × ({ j // ¬j = i } → Space)), e p i = p.1
    --> e2 : ∀ (p : Space × ({ j // ¬j = i } → Space)) (y : Space), update (e p) i y = e (y, p.2)
    have I {F} (hF : Integrable F) : ∫ x, F x = ∫ y, ∫ ω, (F (e (y, ω)) : ℝ) := by
      rw [← he.integral_comp e.measurableEmbedding]; /-> ⊢ ∫ (x : Space × ({ j // ¬j = i } → Space)), F (e x) ∂volume.prod volume = … -/ exact integral_prod _ ((he.integrable_comp_emb e.measurableEmbedding).2 hF)
    have cρ := ((hu i).homeo e).sq.par1 (μ := volume)
    --> cρ : CC fun x => ∫ (y : { j // ¬j = i } → Space), (Real.exp (del R S (e (x, y) i)) * χ (e (x, y))) ^ 2
    obtain ⟨F, iF, hF, eF⟩ := cusp R S pos cρ (ground hb m0 C ((hu i).homeo e) (fun k => (h' i k).homeo e)
      (fun k ω => by simpa only [e1, e2] using hd i k (e (0, ω))) (del_cont R S)
      (fun y => Finset.sum_nonneg fun a _ => pos a _ (norm_nonneg _)) fun f hf => by
        --> f : Space → ℝ;  hf : CC f
        --> ⊢ ∫ (ω : { j // ¬j = i } → Space), (∫ (y : Space), f y * (fun p => Real.exp (-del R S p.1) * (Real.exp (del R S (e p i)) * χ (e p))) (y, ω)) ^ 2 ∂volume ≤ m * ∫ (y : Space), f y ^ 2
        simp only [e1, Real.exp_neg, inv_mul_cancel_left₀ (Real.exp_ne_zero _)]
        --> ⊢ ∫ (ω : { j // ¬j = i } → Space), (∫ (y : Space), f y * χ (e (y, ω))) ^ 2 ∂volume ≤ m * ∫ (y : Space), f y ^ 2
        rw [hm, div_mul_eq_mul_div, le_div_iff₀' n0]; /-> ⊢ ↑(Fintype.card ι) * … ≤ (∫ (x : ι → Space), χ x ^ 2) * ∫ (y : Space), f y ^ 2 -/ exact bessel h anti hf i e he e1 e2)
    --> F : Space → ℝ;  iF : Integrable F volume
    --> hF : ∫ (y : Space), F y ≤ ∑ k, ∫ (y : Space), ∫ (ω : { j // ¬j = i } → Space), χ' i k (e (y, ω)) ^ 2 ∂volume
    --> eF : ∀ (y : Space), F y = ((2 * b / m * Real.exp (-del R S y) ^ 4 * ∫ (y_1 : { j // ¬j = i } → Space), (Real.exp (del R S (e (y, y_1) i)) * χ (e (y, y_1))) ^ 2) - 2 * bohm R S y) * ∫ (y_1 : { j // ¬j = i } → Space), (Real.exp (del R S (e (y, y_1) i)) * χ (e (y, y_1))) ^ 2
    simp only [e1] at cρ eF
    --> cρ : CC fun x => ∫ (y : { j // ¬j = i } → Space), (Real.exp (del R S x) * χ (e (x, y))) ^ 2
    --> eF : ∀ (y : Space), F y = ((… * ∫ (y_1 : { j // ¬j = i } → Space), (Real.exp (del R S y) * χ (e (y, y_1))) ^ 2) - 2 * bohm R S y) * ∫ (y_1 : { j // ¬j = i } → Space), (Real.exp (del R S y) * χ (e (y, y_1))) ^ 2
    rw [I (int_one (hu i).sq hQ i), integral_div, integral_finsetSum _ fun k _ => (h' i k).sq.int]
    --> ⊢ ∫ (y : Space) (ω : { j // ¬j = i } → Space), Q (e (y, ω) i) * (Real.exp (del R S (e (y, ω) i)) * χ (e (y, ω))) ^ 2 ≤ (∑ i_1, ∫ (a : ι → Space), χ' i i_1 a ^ 2 ∂volume) / 2 + m * (K / (4 * b))
    simp only [e1, integral_const_mul, I (h' i _).sq.int]
    --> ⊢ ∫ (y : Space), Q y * ∫ (a : { j // ¬j = i } → Space), (Real.exp (del R S y) * χ (e (y, a))) ^ 2 ≤ (∑ x, ∫ (y : Space) (ω : { j // ¬j = i } → Space), χ' i x (e (y, ω)) ^ 2) / 2 + m * (K / (4 * b))
    refine (integral_mono_ae (cρ.intl hQ) ((iF.div_const 2).add ((ic.div_const (4 * b)).const_mul m)) ?_).trans ?_
    --> ⊢ (fun y => Q y * ∫ (y_1 : { j // ¬j = i } → Space), (Real.exp (del R S y) * χ (e (y, y_1))) ^ 2) ≤ᵐ[volume] (fun x => F x / 2) + fun x => m * (c x / (4 * b))
    · filter_upwards [ae_ne R] with y hy
      --> y : Space;  hy : ∀ (a : κ), y ≠ R a  ⊢ … ≤ ((fun x => F x / 2) + fun x => m * (c x / (4 * b))) y
      have p : 0 ≤ ∫ ω, (Real.exp (del R S y) * χ (e (y, ω))) ^ 2 := by positivity
      have ee : Real.exp (-del R S y) ^ 4 = (Real.exp (4 * del R S y))⁻¹ := by rw [← Real.exp_nat_mul, ← Real.exp_neg]; /-> ⊢ Real.exp (↑4 * -del R S y) = Real.exp (-(4 * del R S y)) -/ simp
      simp only [Pi.add_apply, eF, ee]
      --> ⊢ … ≤ (((2 * b / m * (Real.exp (4 * del R S y))⁻¹ * ∫ (y_1 : { j // ¬j = i } → Space), (Real.exp (del R S y) * χ (e (y, y_1))) ^ 2) - 2 * bohm R S y) * ∫ (y_1 : { j // ¬j = i } → Space), (Real.exp (del R S y) * χ (e (y, y_1))) ^ 2) / 2 + m * (c y / (4 * b))
      grw [← hc' y hy]
      --> ⊢ … ≤ … + m * (Real.exp (4 * del R S y) * max (Q y + bohm R S y) 0 ^ 2 / (4 * b))
      have E0 := Real.exp_pos (4 * del R S y)
      --> E0 : 0 < Real.exp (4 * del R S y)
      have := mul_le_mul_of_nonneg_right (le_max_left (Q y + bohm R S y) 0) p
      --> this : (Q y + bohm R S y) * ∫ (ω : { j // ¬j = i } → Space), (Real.exp (del R S y) * χ (e (y, ω))) ^ 2 ≤ max (Q y + bohm R S y) 0 * ∫ (ω : { j // ¬j = i } → Space), (Real.exp (del R S y) * χ (e (y, ω))) ^ 2
      generalize ∫ ω, (Real.exp (del R S y) * χ (e (y, ω))) ^ 2 = r at *
      --> r : ℝ;  p : 0 ≤ r;  this : (Q y + bohm R S y) * r ≤ max (Q y + bohm R S y) 0 * r
      --> ⊢ Q y * r ≤ (… * r - 2 * bohm R S y) * r / 2 + …
      generalize Real.exp (4 * del R S y) = E at *
      --> E : ℝ;  ee : Real.exp (-del R S y) ^ 4 = E⁻¹;  E0 : 0 < E
      --> ⊢ Q y * r ≤ (2 * b / m * E⁻¹ * r - 2 * bohm R S y) * r / 2 + m * (E * max (Q y + bohm R S y) 0 ^ 2 / (4 * b))
      generalize max (Q y + bohm R S y) 0 = V at *
      --> V : ℝ;  this : (Q y + bohm R S y) * r ≤ V * r
      --> ⊢ Q y * r ≤ (2 * b / m * E⁻¹ * r - 2 * bohm R S y) * r / 2 + m * (E * V ^ 2 / (4 * b))
      have : 0 ≤ b / m * E⁻¹ * r ^ 2 - V * r + m * (E * V ^ 2 / (4 * b)) :=
        (by positivity : 0 ≤ (2 * b * r - m * E * V) ^ 2 / (4 * b * m * E)).trans_eq (by field_simp; /-> ⊢ (2 * b * r - m * E * V) ^ 2 = b * r * 4 * (b * r - m * E * V) + m ^ 2 * E ^ 2 * V ^ 2 -/ ring)
      ring_nf at *; linarith
    --> ⊢ ∫ (x : Space), ((fun x => F x / 2) + fun x => m * (c x / (4 * b))) x ∂volume ≤ …
    · rw [integral_add' (iF.div_const 2) ((ic.div_const (4 * b)).const_mul m), integral_const_mul, integral_div, integral_div]
      --> ⊢ (∫ (a : Space), F a ∂volume) / 2 + m * ((∫ (a : Space), c a ∂volume) / (4 * b)) ≤ …
      gcongr
  have i1 (i) := int_one (hu i).sq hQ i
  --> i1 : ∀ (i : ι), Integrable (fun x => Q (x i) * (Real.exp (del R S (x i)) * χ x) ^ 2) volume
  have i2 (i) := ((CC.sum .univ fun k => (h' i k).sq).int (μ := volume)).div_const 2
  --> i2 : ∀ (i : ι), Integrable (fun x => (∑ i_1, χ' i i_1 x ^ 2) / 2) volume
  rw [integral_sub (integrable_finsetSum _ fun i _ => (i1 i).sub' (i2 i)) (h.sq.int.const_mul _),
    integral_finsetSum _ fun i _ => (i1 i).sub' (i2 i), integral_const_mul, sub_nonpos]
  --> ⊢ ∑ i, ∫ (a : ι → Space), Q (a i) * (Real.exp (del R S (a i)) * χ a) ^ 2 - (∑ i_1, χ' i i_1 a ^ 2) / 2 ≤ K / (4 * b) * ∫ (a : ι → Space), χ a ^ 2
  refine (Finset.sum_le_sum fun i _ => (integral_sub (i1 i) (i2 i)).trans_le (sub_le_iff_le_add'.2 (one i))).trans ?_
  --> ⊢ ∑ i, m * (K / (4 * b)) ≤ K / (4 * b) * ∫ (a : ι → Space), χ a ^ 2
  rw [Finset.sum_const, nsmul_eq_mul, ← mul_assoc, mul_comm, hm, Finset.card_univ]
  --> ⊢ K / (4 * b) * (↑(Fintype.card ι) * ((∫ (x : ι → Space), χ x ^ 2) / ↑(Fintype.card ι))) ≤ …
  gcongr
  --> ⊢ ↑(Fintype.card ι) * ((∫ (x : ι → Space), χ x ^ 2) / ↑(Fintype.card ι)) ≤ ∫ (a : ι → Space), χ a ^ 2
  rw [mul_div_left_comm]; /-> ⊢ (∫ (x : ι → Space), χ x ^ 2) * (↑(Fintype.card ι) / ↑(Fintype.card ι)) ≤ ∫ (a : ι → Space), χ a ^ 2 -/ exact mul_le_of_le_one_right z.le (div_self_le_one _)

/-- The mean of `W` exists and is at most `T`. -/
def Adm (ψ W : (ι → Space) → ℝ) (T : ℝ) : Prop := Integrable (fun x => W x * ψ x ^ 2) ∧ ∫ x, W x * ψ x ^ 2 ≤ T

lemma Adm.add {ψ W W' : (ι → Space) → ℝ} {T T'} (h : Adm ψ W T) (h' : Adm ψ W' T') : Adm ψ (fun x => W x + W' x) (T + T') := by
  simp only [Adm, add_mul]; /-> ⊢ Integrable (fun x => W x * ψ x ^ 2 + W' x * ψ x ^ 2) volume ∧ ∫ (x : ι → Space), W x * ψ x ^ 2 + W' x * ψ x ^ 2 ≤ T + T' -/ exact ⟨h.1.add h'.1, (integral_add h.1 h'.1).trans_le (add_le_add h.2 h'.2)⟩

lemma Adm.smul {ψ W : (ι → Space) → ℝ} {T c} (h : Adm ψ W T) (hc : 0 ≤ c) : Adm ψ (fun x => c * W x) (c * T) := by
  simp only [Adm, mul_assoc, integral_const_mul]; /-> ⊢ Integrable (fun x => c * (W x * ψ x ^ 2)) volume ∧ c * ∫ (a : ι → Space), W a * ψ a ^ 2 ≤ c * T -/ exact ⟨h.1.const_mul c, mul_le_mul_of_nonneg_left h.2 hc⟩

lemma fixOthers (hb : 0 < b) (C : Cert (b ^ 2 / 3)) (pos : ∀ a r, 0 ≤ r → 0 ≤ (S a).f 3 r) (h : CC χ) (p : ι → Prop) [DecidablePred p]
    (anti : ∀ i j, i ≠ j → p i → p j → ∀ x, χ (x ∘ Equiv.swap i j) = -χ x) {χ' : ι → Fin 2 → (ι → Space) → ℝ} (h' : ∀ i k, CC (χ' i k))
    (hd : ∀ i, p i → ∀ k x, LD k (fun y => Real.exp (del R S y) * χ (update x i y)) fun y => χ' i k (update x i y))
    {Q : Space → ℝ} {w : (ι → Space) → Space → ℝ} (hQ : LocallyIntegrable Q) (hw : Continuous ↿w) {K : (ι → Space) → ℝ} (cK : Continuous K)
    (dep : ∀ x x' : ι → Space, (∀ j, ¬p j → x j = x' j) → w x = w x' ∧ K x = K x') (hK : ∀ x, Cost R S (fun y => Q y + w x y) (K x))
    {F : (ι → Space) → ℝ} (hF : ∀ x, F x = ∑ i : {i // p i}, ((Q (x i) + w x (x i)) * (Real.exp (del R S (x i)) * χ x) ^ 2 - (∑ k, χ' i k x ^ 2) / 2) -
      K x / (4 * b) * χ x ^ 2) : Integrable F ∧ ∫ x, F x ≤ 0 := by
  have hu (i) : CC fun x : ι → Space => Real.exp (del R S (x i)) * χ x := h.mull (by fun_prop)
  have i1 : Integrable F := by
    simp only [funext hF, add_mul]
    --> ⊢ Integrable (fun x => ∑ x_1, (Q (x ↑x_1) * (Real.exp (del R S (x ↑x_1)) * χ x) ^ 2 + w x (x ↑x_1) * (Real.exp (del R S (x ↑x_1)) * χ x) ^ 2 - (∑ k, χ' (↑x_1) k x ^ 2) / 2) - K x / (4 * b) * χ x ^ 2) volume
    exact (integrable_finsetSum _ fun i _ => ((int_one (hu _).sq hQ _).add ((hu _).sq.mull (by fun_prop)).int).sub
      ((CC.sum _ fun k => (h' _ k).sq).int.div_const 2)).sub (h.sq.mull (by fun_prop)).int
  refine ⟨i1, ?_⟩
  --> ⊢ ∫ (x : ι → Space), F x ≤ 0
  let e := (Homeomorph.piEquivPiSubtypeProd p fun _ => Space).symm
  have he : MeasurePreserving e (volume.prod volume) volume := (volume_preserving_piEquivPiSubtypeProd (fun _ : ι => Space) p).symm
  have ea (u z i) : e (u, z) i = if h : p i then u ⟨i, h⟩ else z ⟨i, h⟩ := rfl
  clear_value e
  rw [← he.integrable_comp_emb e.measurableEmbedding, comp_def] at i1
  --> i1 : Integrable (fun x => F (e x)) (volume.prod volume)
  rw [← he.integral_comp e.measurableEmbedding, integral_prod_symm _ i1]
  --> ⊢ ∫ (y : { x // ¬p x } → Space) (x : { x // p x } → Space), F (e (x, y)) ≤ 0
  refine integral_nonpos fun z => ?_
  --> z : { x // ¬p x } → Space  ⊢ ∫ (x : { x // p x } → Space), F (e (x, z)) ≤ 0 z
  have e1 (u) (i : {i // p i}) : e (u, z) i = u i := by simp [ea, i.2]
  obtain ⟨x, e2⟩ : ∃ x, ∀ u, w (e (u, z)) = w x ∧ K (e (u, z)) = K x := ⟨e (0, z), fun u => dep _ _ fun j hj => by simp [ea, hj]⟩
  simp only [hF, e1, e2]
  --> ⊢ ∫ (x_1 : { x // p x } → Space), ∑ x_2, ((Q (x_1 x_2) + w x (x_1 x_2)) * (Real.exp (del R S (x_1 x_2)) * χ (e (x_1, z))) ^ 2 - (∑ k, χ' (↑x_2) k (e (x_1, z)) ^ 2) / 2) - K x / (4 * b) * χ (e (x_1, z)) ^ 2 ≤ 0 z
  refine fermi hb C pos ((h.homeo e).swap.right z) (fun i j hij u => ?_) (fun (i : {i // p i}) k => ((h' i k).homeo e).swap.right z) (fun i k u => ?_)
    (Q := fun y => Q y + w x y) (hQ.add (Continuous.locallyIntegrable (by fun_prop))) (hK x)
  --> i j : { x // p x };  hij : i ≠ j;  u : { x // p x } → Space
  --> ⊢ χ (e ((z, u ∘ ⇑(Equiv.swap i j)).2, (z, u ∘ ⇑(Equiv.swap i j)).1)) = -χ (e ((z, u).2, (z, u).1))
  · dsimp only; rw [← anti i j (Subtype.val_injective.ne hij) i.2 j.2]; congr 1; funext l
    --> l : ι  ⊢ e (u ∘ ⇑(Equiv.swap i j), z) l = (e (u, z) ∘ ⇑(Equiv.swap ↑i ↑j)) l
    obtain ⟨i, hi⟩ := i; obtain ⟨j, hj⟩ := j
    --> i : ι;  hi : p i;  j : ι;  hj : p j;  hij : ⟨i, hi⟩ ≠ ⟨j, hj⟩
    --> ⊢ e (u ∘ ⇑(Equiv.swap ⟨i, hi⟩ ⟨j, hj⟩), z) l = (e (u, z) ∘ ⇑(Equiv.swap ↑⟨i, hi⟩ ↑⟨j, hj⟩)) l
    simp only [ea, comp, Equiv.swap_apply_def, Subtype.mk.injEq]; /-> ⊢ (if h : p l then u (if l = i then ⟨j, hj⟩ else if l = j then ⟨i, hi⟩ else ⟨l, ⋯⟩) else z ⟨l, ⋯⟩) = if h : p (if l = i then j else if l = j then i else l) then u ⟨if l = i then j else if l = j then i else l, h⟩ else z ⟨if l = i then j else if l = j then i else l, h⟩ -/ grind
  --> i : { x // p x };  k : Fin 2;  u : { x // p x } → Space
  --> ⊢ LD k (fun y => Real.exp (del R S y) * χ (e ((z, update u i y).2, (z, update u i y).1))) fun y => χ' (↑i) k (e ((z, update u i y).2, (z, update u i y).1))
  · have this (y) : e (update u i y, z) = update (e (u, z)) i y := by
      funext l; obtain ⟨i, hi⟩ := i; simp only [ea, update_apply, Subtype.mk.injEq]; /-> l i : ι;  hi : p i  ⊢ (if h : p l then if l = i then y else u ⟨l, ⋯⟩ else z ⟨l, ⋯⟩) = if l = i then y else if h : p l then u ⟨l, h⟩ else z ⟨l, h⟩ -/ grind
    simpa only [this] using hd i i.2 k (e (u, z))

/-- The chance that each electron `j` is hidden or not, independently, with probability `P j`. -/
def chance (P : ι → ℝ) (ω : ι → Bool) : ℝ := ∏ j, if ω j then P j else 1 - P j

def seen (c : Bool) : ℝ := if c then 0 else 1

lemma mom (P : ι → ℝ) (s : Finset ι) : ∑ ω, chance P ω * ∏ j ∈ s, seen (ω j) = ∏ j ∈ s, (1 - P j) := by
  simp only [chance, ← Fintype.prod_ite_mem s, ← Finset.prod_mul_distrib]
  --> ⊢ (∑ ω, ∏ x, (if ω x = true then P x else 1 - P x) * if x ∈ s then seen (ω x) else 1) = ∏ i, if i ∈ s then 1 - P i else 1
  rw [← Fintype.prod_sum fun j (c : Bool) => (if c then P j else 1 - P j) * if j ∈ s then seen c else 1]
  --> ⊢ (∏ i, ∑ j, (if j = true then P i else 1 - P i) * if i ∈ s then seen j else 1) = ∏ i, if i ∈ s then 1 - P i else 1
  congr! 1 with j; /-> j : ι;  a✝ : j ∈ Finset.univ  ⊢ (∑ j_1, (if j_1 = true then P j else 1 - P j) * if j ∈ s then seen j_1 else 1) = if j ∈ s then 1 - P j else 1 -/ by_cases h : j ∈ s <;> simp [h, seen]
lemma mom0 (P : ι → ℝ) : ∑ ω, chance P ω = 1 := by simpa using mom P ∅
lemma mom1 (P : ι → ℝ) (i) : ∑ ω, chance P ω * seen (ω i) = 1 - P i := by simpa using mom P {i}
lemma mom2 (P : ι → ℝ) (i j) : ∑ ω, chance P ω * seen (ω i) * seen (ω j) = (1 - P i) * (1 - P j) + if i = j then P i * (1 - P i) else 0 := by
  split_ifs with h
  --> h : i = j  ⊢ ∑ ω, chance P ω * seen (ω i) * seen (ω j) = (1 - P i) * (1 - P j) + P i * (1 - P i)
  · have e (c) : seen c * seen c = seen c := by cases c <;> simp [seen]
    simp only [h, mul_assoc, e, mom1]; /-> ⊢ 1 - P j = (1 - P j) * (1 - P j) + P j * (1 - P j) -/ ring
  --> h : ¬i = j  ⊢ ∑ ω, chance P ω * seen (ω i) * seen (ω j) = (1 - P i) * (1 - P j) + 0
  · simpa [Finset.prod_pair h, mul_assoc] using mom P {i, j}
lemma momA (P f : ι → ℝ) (u : ℝ) : ∑ ω, chance P ω * (u + ∑ j, seen (ω j) * f j) = u + ∑ j, (1 - P j) * f j := by
  simp only [mul_add, Finset.sum_add_distrib, Finset.mul_sum, ← mul_assoc]
  --> ⊢ ∑ x, chance P x * u + ∑ x, ∑ x_1, chance P x * seen (x x_1) * f x_1 = u + ∑ j, (1 - P j) * f j
  rw [Finset.sum_comm]; /-> ⊢ ∑ x, chance P x * u + ∑ y, ∑ x, chance P x * seen (x y) * f y = u + ∑ j, (1 - P j) * f j -/ simp only [← Finset.sum_mul, mom0, mom1, one_mul]
lemma momB (P f : ι → ℝ) (u : ℝ) (i) : ∑ ω, chance P ω * seen (ω i) * (u + ∑ j, seen (ω j) * f j) =
    (1 - P i) * (u + ∑ j, (1 - P j) * f j) + P i * (1 - P i) * f i := by
  simp only [mul_add, Finset.sum_add_distrib, Finset.mul_sum, ← mul_assoc]
  --> ⊢ ∑ x, chance P x * seen (x i) * u + ∑ x, ∑ x_1, chance P x * seen (x i) * seen (x x_1) * f x_1 = (1 - P i) * u + ∑ x, (1 - P i) * (1 - P x) * f x + P i * (1 - P i) * f i
  rw [Finset.sum_comm]; simp only [← Finset.sum_mul, mom2, mom1]; /-> ⊢ (1 - P i) * u + ∑ x, ((1 - P i) * (1 - P x) + if i = x then P i * (1 - P i) else 0) * f x = … -/ simp [add_mul, Finset.sum_add_distrib, add_assoc]
lemma momC (P f : ι → ℝ) (u : ℝ) : ∑ ω, chance P ω * (u + ∑ j, seen (ω j) * f j) ^ 2 =
    (u + ∑ j, (1 - P j) * f j) ^ 2 + ∑ j, P j * (1 - P j) * f j ^ 2 := by
  have e (c X : ℝ) (s : ι → ℝ) : c * (X * (u + ∑ i, s i * f i)) = u * (c * X) + ∑ i, f i * (c * s i * X) := by
    simp only [mul_add, Finset.mul_sum]; congr 1; ring; congr! 1; /-> x✝ : ι;  a✝ : x✝ ∈ Finset.univ  ⊢ c * (X * (s x✝ * f x✝)) = f x✝ * (c * s x✝ * X) -/ ring
  simp only [pow_two, fun ω => e (chance P ω), Finset.sum_add_distrib]
  --> ⊢ ∑ x, u * (chance P x * (u + ∑ j, seen (x j) * f j)) + ∑ x, ∑ i, f i * (chance P x * seen (x i) * (u + ∑ j, seen (x j) * f j)) = (u + ∑ j, (1 - P j) * f j) * (u + ∑ j, (1 - P j) * f j) + ∑ x, P x * (1 - P x) * (f x * f x)
  rw [Finset.sum_comm]; simp only [← Finset.mul_sum, momA, momB]
  --> ⊢ u * (u + ∑ j, (1 - P j) * f j) + ∑ x, f x * ((1 - P x) * (u + ∑ j, (1 - P j) * f j) + P x * (1 - P x) * f x) = …
  conv_rhs => rw [add_mul, Finset.sum_mul, add_assoc, ← Finset.sum_add_distrib]
  --> ⊢ … = u * (u + ∑ j, (1 - P j) * f j) + ∑ x, ((1 - P x) * f x * (u + ∑ j, (1 - P j) * f j) + P x * (1 - P x) * (f x * f x))
  congr 1; /-> ⊢ ∑ x, f x * ((1 - P x) * (u + ∑ j, (1 - P j) * f j) + P x * (1 - P x) * f x) = ∑ x, ((1 - P x) * f x * (u + ∑ j, (1 - P j) * f j) + P x * (1 - P x) * (f x * f x)) -/ exact Finset.sum_congr rfl fun _ _ => by ring
end

/-- The share of an electron at `y` that lies outside the pieces around the nuclei. -/
def out (R : κ → Space) (S : κ → Spl) (y : Space) : ℝ := Real.exp (-del R S y) ^ 2

@[fun_prop] lemma out_cont : Continuous (out R S) := by unfold out; /-> ⊢ Continuous fun y => Real.exp (-del R S y) ^ 2 -/ fun_prop

def spin {N : ℕ} (up : ℕ) (i : Fin N) : ℕ := if i.val < up then 0 else 1

def hid (R : κ → Space) (S : κ → Spl) {N : ℕ} (up s : ℕ) (x : Fin N → Space) (j : Fin N) : ℝ := if spin up j = s then out R S (x j) else 0

def kin {N : ℕ} (up s : ℕ) (ψ : (Fin N → Space) → ℝ) : ℝ :=
  ∫ x, ∑ i, (if spin up i = s then 1 / 2 else 0) * ∑ k, fderiv ℝ ψ x (Pi.single i (ev k)) ^ 2

lemma dcc {N up : ℕ} {ψ} (h : IsState N up ψ) (i k) : CC fun x => fderiv ℝ ψ x (Pi.single i (ev k)) :=
  ⟨(h.1.continuous_fderiv (by simp)).clm_apply continuous_const, h.2.1.fderiv_apply ℝ _⟩

lemma kin_int {N up : ℕ} {ψ} (h : IsState N up ψ) (s) :
    Integrable fun x => ∑ i, (if spin up i = s then 1 / 2 else 0) * ∑ k, fderiv ℝ ψ x (Pi.single i (ev k)) ^ 2 :=
  integrable_finsetSum _ fun i _ => (CC.sum _ fun k => (dcc h i k).sq).int.const_mul _

lemma kin_add {N up : ℕ} {ψ} (h : IsState N up ψ) : kin up 0 ψ + kin up 1 ψ = kinetic ψ := by
  rw [kin, kin, ← integral_add (kin_int h 0) (kin_int h 1), kinetic, ← integral_const_mul]
  --> ⊢ ∫ (a : Fin N → Space), ∑ i, (if spin up i = 0 then 1 / 2 else 0) * ∑ k, (fderiv ℝ ψ a) (Pi.single i (ev k)) ^ 2 + ∑ i, (if spin up i = 1 then 1 / 2 else 0) * ∑ k, (fderiv ℝ ψ a) (Pi.single i (ev k)) ^ 2 = ∫ (a : Fin N → Space), 1 / 2 * ∑ i, ∑ k, (fderiv ℝ ψ a) (Pi.single i (EuclideanSpace.single k 1)) ^ 2
  refine integral_congr_ae (ae_of_all _ fun x => ?_); dsimp only
  --> x : Fin N → Space
  --> ⊢ ∑ i, … * ∑ k, (fderiv ℝ ψ x) (Pi.single i (ev k)) ^ 2 + ∑ i, … * ∑ k, (fderiv ℝ ψ x) (Pi.single i (ev k)) ^ 2 = 1 / 2 * ∑ i, ∑ k, (fderiv ℝ ψ x) … ^ 2
  rw [← Finset.sum_add_distrib, Finset.mul_sum]; congr! 1 with i
  --> i : Fin N;  a✝ : i ∈ Finset.univ  ⊢ … + … = 1 / 2 * …
  by_cases hi : i.val < up <;> simp [spin, hi, ev]

/-- Exclusion for the electrons of one spin outside the pieces, given the positions of all the other electrons. -/
theorem oneSpin (hb : 0 < b) (C : Cert (b ^ 2 / 3)) (pos : ∀ a r, 0 ≤ r → 0 ≤ (S a).f 3 r) {N up : ℕ} {ψ} (h : IsState N up ψ) (s : ℕ)
    {Q : Space → ℝ} (hQ : LocallyIntegrable Q) {w : Fin N → Space → Space → ℝ} (hw : ∀ j, Continuous ↿(w j))
    {K : (Fin N → Bool) → (Fin N → Space) → ℝ} (cK : ∀ ω, Continuous (K ω))
    (dep : ∀ ω (x x' : Fin N → Space), (∀ j, ¬ω j = true → x j = x' j) → K ω x = K ω x')
    (hK : ∀ ω x, Cost R S (fun y => Q y + out R S y * ∑ j, seen (ω j) * w j (x j) y) (K ω x)) :
    Adm ψ (fun x => ∑ i, (if spin up i = s then Q (x i) + out R S (x i) *
      (∑ j, (1 - hid R S up s x j) * w j (x j) (x i) - (1 - hid R S up s x i) * w i (x i) (x i)) else 0) -
      (∑ ω, chance (hid R S up s x) ω * K ω x) / (4 * b)) (kin up s ψ) := by
  have hd (i k x) : LD k (fun y => ψ (update x i y)) fun y => fderiv ℝ ψ (update x i y) (Pi.single i (ev k)) := fun y t => by
    --> i : Fin N;  k : Fin 2;  x : Fin N → Space;  y : Space;  t : ℝ
    --> ⊢ HasDerivAt (fun t => (fun y => ψ (update x i y)) (y + t • ev k)) ((fun y => (fderiv ℝ ψ (update x i y)) (Pi.single i (ev k))) (y + t • ev k)) t
    refine (h.1.differentiable (by simp) _).hasFDerivAt.comp_hasDerivAt t (hasDerivAt_pi.2 fun j => ?_)
    --> j : Fin N  ⊢ HasDerivAt (fun x_1 => update x i (y + x_1 • ev k) j) (Pi.single i (ev k) j) t
    by_cases hj : j = i
    --> hj : j = i
    · subst hj; /-> ⊢ HasDerivAt (fun x_1 => update x j (y + x_1 • ev k) j) (Pi.single j (ev k) j) t -/ simpa using (hasDerivAt_id' t).smul_const (ev k)
    --> hj : ¬j = i
    · simpa [hj] using hasDerivAt_const t (x j)
  have o0 (y) : 0 < out R S y := by unfold out; /-> ⊢ 0 < Real.exp (-del R S y) ^ 2 -/ positivity
  have o1 (y) : out R S y ≤ 1 := pow_le_one₀ (by positivity) (by
    --> y : Space  ⊢ Real.exp (-del R S y) ≤ 1
    rw [Real.exp_le_one_iff, neg_nonpos]; /-> ⊢ 0 ≤ del R S y -/ exact Finset.sum_nonneg fun a _ => pos a _ (norm_nonneg _))
  have eo (y) : Real.exp (del R S y) ^ 2 = (out R S y)⁻¹ := by simp [out, Real.exp_neg]
  have c0 (x : Fin N → Space) (ω) : 0 ≤ chance (hid R S up s x) ω := Finset.prod_nonneg fun j _ => by
    --> x : Fin N → Space;  ω : Fin N → Bool;  j : Fin N;  x✝ : j ∈ Finset.univ
    --> ⊢ 0 ≤ if ω j = true then hid R S up s x j else 1 - hid R S up s x j
    unfold hid; /-> ⊢ 0 ≤ if ω j = true then if spin up j = s then out R S (x j) else 0 else 1 - if spin up j = s then out R S (x j) else 0 -/ split_ifs <;> linarith [o0 (x j), o1 (x j)]
  have cc (ω : Fin N → Bool) : Continuous fun x => √(chance (hid R S up s x) ω) := by
    have c (j : Fin N) : Continuous fun x => hid R S up s x j := Continuous.if_const _ (by fun_prop) continuous_const
    exact (continuous_finsetProd _ fun j _ => (c j).if_const _ (continuous_const.sub (c j))).sqrt
  have H (ω : Fin N → Bool) := fixOthers (R := R) hb C pos (CC.mull ⟨h.1.continuous, h.2.1⟩ (cc ω)) (ω · = true) (fun i j hij hi hj x => by
      --> ω : Fin N → Bool;  i j : Fin N;  hij : i ≠ j;  hi : ω i = true;  hj : ω j = true;  x : Fin N → Space
      --> ⊢ √(chance (hid R S up s (x ∘ ⇑(Equiv.swap i j))) ω) * ψ (x ∘ ⇑(Equiv.swap i j)) = -(√(chance (hid R S up s x) ω) * ψ x)
      by_cases hs : spin up i = s ∧ spin up j = s
      --> hs : spin up i = s ∧ spin up j = s
      · have : chance (hid R S up s (x ∘ Equiv.swap i j)) ω = chance (hid R S up s x) ω :=
          Fintype.prod_equiv (Equiv.swap i j) _ _ fun l => by simp only [hid, comp, Equiv.swap_apply_def]; /-> l : Fin N  ⊢ (long) -/ grind
        rw [this, h.2.2.1 i j hij (by unfold spin at hs; grind)]; /-> ⊢ √(chance (hid R S up s x) ω) * -ψ x = -(√(chance (hid R S up s x) ω) * ψ x) -/ ring
      --> hs : ¬(spin up i = s ∧ spin up j = s)
      · have z (x) : chance (hid R S up s x) ω = 0 := by
          rcases not_and_or.1 hs with hs | hs
          --> hs : ¬spin up i = s
          exacts [Finset.prod_eq_zero (Finset.mem_univ i) (by simp [hi, hid, hs]), Finset.prod_eq_zero (Finset.mem_univ j) (by simp [hj, hid, hs])]
        simp [z])
    (fun i k => (dcc h i k).mull (g := fun x => Real.exp (del R S (x i)) * √(chance (hid R S up s x) ω)) (.mul (by fun_prop) (cc ω)))
    (fun i hi k x => by
      --> ω : Fin N → Bool;  i : Fin N;  hi : ω i = true;  k : Fin 2;  x : Fin N → Space
      --> ⊢ LD k (fun y => Real.exp (del R S y) * (√(chance (hid R S up s (update x i y)) ω) * ψ (update x i y))) fun y => Real.exp (del R S (update x i y i)) * √(chance (hid R S up s (update x i y)) ω) * (fderiv ℝ ψ (update x i y)) (Pi.single i (ev k))
      obtain ⟨c, hc⟩ : ∃ c, ∀ y, Real.exp (del R S y) * √(chance (hid R S up s (update x i y)) ω) = c := by
        refine ⟨√((if spin up i = s then 1 else 0) * ∏ j ∈ Finset.univ.erase i, if ω j then hid R S up s x j else 1 - hid R S up s x j), fun y => ?_⟩
        --> y : Space
        --> ⊢ … = √((if spin up i = s then 1 else 0) * ∏ j ∈ Finset.univ.erase i, if ω j = true then hid R S up s x j else 1 - hid R S up s x j)
        rw [← Real.sqrt_sq (Real.exp_nonneg _), ← Real.sqrt_mul (sq_nonneg _), eo, chance, ← Finset.mul_prod_erase _ _ (Finset.mem_univ i), ← mul_assoc]
        --> ⊢ √(((out R S y)⁻¹ * if ω i = true then hid R S up s (update x i y) i else 1 - hid R S up s (update x i y) i) * ∏ x_1 ∈ Finset.univ.erase i, if ω x_1 = true then hid R S up s (update x i y) x_1 else 1 - hid R S up s (update x i y) x_1) = …
        congr 2
        --> ⊢ … = if spin up i = s then 1 else 0
        · simp [hi, hid, (o0 y).ne']
        --> ⊢ (∏ x_1 ∈ Finset.univ.erase i, …) = …
        · exact Finset.prod_congr rfl fun j hj => by simp only [hid, update_of_ne (Finset.ne_of_mem_erase hj)]
      simp only [← mul_assoc, update_self, hc]
      --> ⊢ LD k (fun y => c * ψ (update x i y)) fun y => c * (fderiv ℝ ψ (update x i y)) (Pi.single i (ev k))
      exact fun y t => (hd i k x y t).const_mul c) hQ
    (w := fun x y => out R S y * ∑ j, seen (ω j) * w j (x j) y) (by fun_prop) (cK ω) (fun x x' e => ⟨by
      --> ω : Fin N → Bool;  x x' : Fin N → Space;  e : ∀ (j : Fin N), ¬ω j = true → x j = x' j
      --> ⊢ (fun y => out R S y * ∑ j, seen (ω j) * w j (x j) y) = fun y => out R S y * ∑ j, seen (ω j) * w j (x' j) y
      funext y; congr! 2 with j; by_cases hj : ω j = true
      --> y : Space;  j : Fin N;  a✝ : j ∈ Finset.univ;  hj : ω j = true
      --> ⊢ seen (ω j) * w j (x j) y = seen (ω j) * w j (x' j) y
      exacts [by simp [seen, hj], by rw [e j hj]], dep ω x x' e⟩) (hK ω)
    (F := fun x => ∑ i, (chance (hid R S up s x) ω - chance (hid R S up s x) ω * seen (ω i)) *
      ((Q (x i) * ψ x ^ 2 - (∑ k, fderiv ℝ ψ x (Pi.single i (ev k)) ^ 2) / 2) / out R S (x i) + ∑ j, seen (ω j) * (w j (x j) (x i) * ψ x ^ 2)) -
      chance (hid R S up s x) ω * K ω x * (ψ x ^ 2 / (4 * b))) fun x => by
        --> ω : Fin N → Bool;  x : Fin N → Space  ⊢ (long)
        have sub (f : Fin N → ℝ) : ∑ i, (if ω i = true then f i else 0) = ∑ i : {i // ω i = true}, f i := by
          rw [← Finset.sum_filter, ← Finset.sum_subtype]; /-> ⊢ ∀ (x : Fin N), x ∈ {a | ω a = true} ↔ ω x = true -/ simp
        simp only [mul_pow, eo, Real.sq_sqrt (c0 x ω), ← mul_assoc (seen _), ← Finset.sum_mul, ← Finset.mul_sum]
        congr 1; swap; /-> ⊢ chance (hid R S up s x) ω * K ω x * (ψ x ^ 2 / (4 * b)) = K ω x / (4 * b) * (chance (hid R S up s x) ω * ψ x ^ 2) -/ ring
        refine Eq.trans (Finset.sum_congr rfl fun i _ => ?_) ((sub fun i => chance (hid R S up s x) ω *
          ((Q (x i) * ψ x ^ 2 - (∑ k, fderiv ℝ ψ x (Pi.single i (ev k)) ^ 2) / 2) / out R S (x i) + (∑ j, seen (ω j) * w j (x j) (x i)) * ψ x ^ 2)).trans
          (Finset.sum_congr rfl fun i _ => ?_))
        --> i : Fin N;  x✝ : i ∈ Finset.univ
        --> ⊢ (chance (hid R S up s x) ω - chance (hid R S up s x) ω * seen (ω i)) * ((Q (x i) * ψ x ^ 2 - (∑ k, (fderiv ℝ ψ x) (Pi.single i (ev k)) ^ 2) / 2) / out R S (x i) + (∑ i_1, seen (ω i_1) * w i_1 (x i_1) (x i)) * ψ x ^ 2) = if ω i = true then chance (hid R S up s x) ω * ((Q (x i) * ψ x ^ 2 - (∑ k, (fderiv ℝ ψ x) (Pi.single i (ev k)) ^ 2) / 2) / out R S (x i) + (∑ j, seen (ω j) * w j (x j) (x i)) * ψ x ^ 2) else 0
        · cases ω i <;> simp [seen]
        --> i : { i // ω i = true };  x✝ : i ∈ Finset.univ
        --> ⊢ chance (hid R S up s x) ω * ((Q (x ↑i) * ψ x ^ 2 - (∑ k, (fderiv ℝ ψ x) (Pi.single (↑i) (ev k)) ^ 2) / 2) / out R S (x ↑i) + (∑ j, seen (ω j) * w j (x j) (x ↑i)) * ψ x ^ 2) = (Q (x ↑i) + out R S (x ↑i) * ∑ j, seen (ω j) * w j (x j) (x ↑i)) * ((out R S (x ↑i))⁻¹ * (chance (hid R S up s x) ω * ψ x ^ 2)) - ((out R S (x ↑i))⁻¹ * chance (hid R S up s x) ω * ∑ i_1, (fderiv ℝ ψ x) (Pi.single (↑i) (ev i_1)) ^ 2) / 2
        · have := o0 (x i); field_simp; /-> this : 0 < out R S (x ↑i)  ⊢ chance (hid R S up s x) ω * (Q (x ↑i) * ψ x ^ 2 * 2 - ∑ x_1, (fderiv ℝ ψ x) (Pi.single (↑i) (ev x_1)) ^ 2 + ψ x ^ 2 * 2 * out R S (x ↑i) * ∑ x_1, seen (ω x_1) * w x_1 (x x_1) (x ↑i)) = chance (hid R S up s x) ω * (ψ x ^ 2 * 2 * (Q (x ↑i) + out R S (x ↑i) * ∑ x_1, seen (ω x_1) * w x_1 (x x_1) (x ↑i)) - ∑ x_1, (fderiv ℝ ψ x) (Pi.single (↑i) (ev x_1)) ^ 2) -/ ring
  have i1 := integrable_finsetSum .univ fun ω _ => (H ω).1
  --> i1 : Integrable (fun a => ∑ i, (∑ i_1, (chance (hid R S up s a) i - chance (hid R S up s a) i * seen (i i_1)) * ((Q (a i_1) * ψ a ^ 2 - (∑ k, (fderiv ℝ ψ a) (Pi.single i_1 (ev k)) ^ 2) / 2) / out R S (a i_1) + ∑ j, seen (i j) * (w j (a j) (a i_1) * ψ a ^ 2)) - chance (hid R S up s a) i * K i a * (ψ a ^ 2 / (4 * b)))) volume
  have i2 := (integral_finsetSum .univ fun ω _ => (H ω).1).trans_le (Finset.sum_nonpos fun ω _ => (H ω).2)
  --> i2 : ∫ (a : Fin N → Space), ∑ i, (∑ i_1, (chance (hid R S up s a) i - chance (hid R S up s a) i * seen (i i_1)) * ((Q (a i_1) * ψ a ^ 2 - (∑ k, (fderiv ℝ ψ a) (Pi.single i_1 (ev k)) ^ 2) / 2) / out R S (a i_1) + ∑ j, seen (i j) * (w j (a j) (a i_1) * ψ a ^ 2)) - chance (hid R S up s a) i * K i a * (ψ a ^ 2 / (4 * b))) ≤ 0
  have i3 := (integral_add i1 (kin_int h s)).trans_le (add_le_of_nonpos_left i2)
  have fin {F G : (Fin N → Space) → ℝ} {T} (h1 : Integrable F) (h2 : ∫ x, F x ≤ T) (e : ∀ x, F x = G x) : Integrable G ∧ ∫ x, G x ≤ T :=
    funext e ▸ ⟨h1, h2⟩
  refine fin (i1.add (kin_int h s)) i3 fun x => ?_
  --> x : Fin N → Space  ⊢ (long)
  dsimp only [Pi.add_apply]
  --> ⊢ ∑ i, (∑ i_1, (chance (hid R S up s x) i - chance (hid R S up s x) i * seen (i i_1)) * ((Q (x i_1) * ψ x ^ 2 - (∑ k, (fderiv ℝ ψ x) (Pi.single i_1 (ev k)) ^ 2) / 2) / out R S (x i_1) + ∑ j, seen (i j) * (w j (x j) (x i_1) * ψ x ^ 2)) - chance (hid R S up s x) i * K i x * (ψ x ^ 2 / (4 * b))) + ∑ i, (if spin up i = s then 1 / 2 else 0) * ∑ k, (fderiv ℝ ψ x) (Pi.single i (ev k)) ^ 2 = (… - …) * ψ x ^ 2
  rw [Finset.sum_sub_distrib, Finset.sum_comm, ← Finset.sum_mul, sub_add_eq_add_sub, ← Finset.sum_add_distrib, sub_mul]
  congr 1; swap; /-> ⊢ (∑ i, chance (hid R S up s x) i * K i x) * (ψ x ^ 2 / (4 * b)) = … * ψ x ^ 2 -/ ring
  --> ⊢ ∑ x_1, (∑ x_2, (chance (hid R S up s x) x_2 - chance (hid R S up s x) x_2 * seen (x_2 x_1)) * ((Q (x x_1) * ψ x ^ 2 - (∑ k, (fderiv ℝ ψ x) (Pi.single x_1 (ev k)) ^ 2) / 2) / out R S (x x_1) + ∑ j, seen (x_2 j) * (w j (x j) (x x_1) * ψ x ^ 2)) + (if spin up x_1 = s then 1 / 2 else 0) * ∑ k, (fderiv ℝ ψ x) (Pi.single x_1 (ev k)) ^ 2) = … * ψ x ^ 2
  rw [Finset.sum_mul]; refine Finset.sum_congr rfl fun i _ => ?_
  --> i : Fin N;  x✝ : i ∈ Finset.univ
  --> ⊢ ∑ x_1, (chance (hid R S up s x) x_1 - chance (hid R S up s x) x_1 * seen (x_1 i)) * ((Q (x i) * ψ x ^ 2 - (∑ k, (fderiv ℝ ψ x) (Pi.single i (ev k)) ^ 2) / 2) / out R S (x i) + ∑ j, seen (x_1 j) * (w j (x j) (x i) * ψ x ^ 2)) + (if spin up i = s then 1 / 2 else 0) * ∑ k, (fderiv ℝ ψ x) (Pi.single i (ev k)) ^ 2 = (if spin up i = s then … else 0) * ψ x ^ 2
  simp only [sub_mul (chance _ _), Finset.sum_sub_distrib, momA, momB]
  --> ⊢ … + ∑ j, (1 - hid R S up s x j) * (w j (x j) (x i) * ψ x ^ 2) - ((1 - hid R S up s x i) * ((Q (x i) * ψ x ^ 2 - (∑ k, …) / 2) / out R S (x i) + ∑ j, (1 - hid R S up s x j) * (w j (x j) (x i) * ψ x ^ 2)) + hid R S up s x i * (1 - hid R S up s x i) * (w i (x i) (x i) * ψ x ^ 2)) + (if spin up i = s then 1 / 2 else 0) * ∑ k, (fderiv ℝ ψ x) (Pi.single i (ev k)) ^ 2 = …
  simp only [← mul_assoc, ← Finset.sum_mul]
  --> ⊢ … + (∑ i_1, (1 - hid R S up s x i_1) * w i_1 (x i_1) (x i)) * ψ x ^ 2 - ((1 - hid R S up s x i) * (… + (∑ i_1, (1 - hid R S up s x i_1) * w i_1 (x i_1) (x i)) * ψ x ^ 2) + … * w i (x i) (x i) * ψ x ^ 2) + … = …
  generalize ∑ j, (1 - hid R S up s x j) * w j (x j) (x i) = X
  --> X : ℝ
  --> ⊢ … + X * ψ x ^ 2 - ((1 - hid R S up s x i) * (… + X * ψ x ^ 2) + …) + … = (if spin up i = s then Q (x i) + out R S (x i) * (X - …) else 0) * ψ x ^ 2
  have := o0 (x i)
  --> this : 0 < out R S (x i)
  unfold hid; /-> ⊢ … - ((1 - if spin up i = s then out R S (x i) else 0) * … + (if spin up i = s then out R S (x i) else 0) * (1 - if spin up i = s then out R S (x i) else 0) * w i (x i) (x i) * ψ x ^ 2) + … = (if spin up i = s then Q (x i) + out R S (x i) * (X - (1 - if spin up i = s then out R S (x i) else 0) * w i (x i) (x i)) else 0) * ψ x ^ 2 -/ split_ifs <;> field_simp <;> ring

end DL
end

/-! ## The Coulomb tips of the most crowded nuclei -/
noncomputable section
namespace DL
open Finset

def b1 (s : Spl) (r : ℝ) : ℝ := 3 * s.f 1 r - 3 * s.f 2 r / (2 * r) + (3 * s.f 2 r) ^ 2 / 2

lemma b1_loc (s : Spl) (R : Space) : LocallyIntegrable fun y => b1 s ‖y - R‖ := by
  have h : LocallyIntegrable fun y => 3 * s.f 2 ‖y - R‖ / 2 * ‖y - R‖⁻¹ :=
    locallyIntegrableOn_univ.1 (((inv_loc R).locallyIntegrableOn _).continuousOn_mul (by fun_prop) isOpen_univ.isLocallyClosed)
  simp only [← div_eq_mul_inv, div_div] at h
  --> h : LocallyIntegrable (fun y => 3 * s.f 2 ‖y - R‖ / (2 * ‖y - R‖)) volume
  exact ((Continuous.locallyIntegrable (by fun_prop)).sub h).add (Continuous.locallyIntegrable (by fun_prop))

def cross (s t : Spl) (u v : Space) : ℝ := 3 * s.f 2 ‖u‖ * (3 * t.f 2 ‖v‖) * (inner ℝ u v / (‖u‖ * ‖v‖))

variable {κ : Type} [Fintype κ] [DecidableEq κ]

lemma off_comm (f : κ → κ → ℝ) : ∑ a, ∑ b ∈ univ.erase a, f a b = ∑ a, ∑ b ∈ univ.erase a, f b a := by
  simp only [sum_erase_eq_sub (mem_univ _), sum_sub_distrib]; /-> ⊢ ∑ x, ∑ b, f x b - ∑ x, f x x = ∑ x, ∑ b, f b x - ∑ x, f x x -/ rw [sum_comm]

lemma off_split (f : κ → κ → ℝ) : ∑ a, ∑ b, f a b = ∑ a, f a a + ∑ a, ∑ b ∈ univ.erase a, f a b := by
  simp only [sum_erase_eq_sub (mem_univ _), sum_sub_distrib]; /-> ⊢ ∑ a, ∑ b, f a b = ∑ a, f a a + (∑ x, ∑ b, f x b - ∑ a, f a a) -/ ring

lemma off_le {f g : κ → κ → ℝ} (h : ∀ a b, b ≠ a → f a b + f b a ≤ g a b + g b a) :
    ∑ a, ∑ b ∈ univ.erase a, f a b ≤ ∑ a, ∑ b ∈ univ.erase a, g a b := by
  have := sum_le_sum fun a (_ : a ∈ univ) => sum_le_sum fun b (hb : b ∈ univ.erase a) => h a b (ne_of_mem_erase hb)
  --> this : ∑ i, ∑ i_1 ∈ univ.erase i, (f i i_1 + f i_1 i) ≤ ∑ i, ∑ i_1 ∈ univ.erase i, (g i i_1 + g i_1 i)
  simp only [sum_add_distrib] at this; /-> this : ∑ x, ∑ x_1 ∈ univ.erase x, f x x_1 + ∑ x, ∑ x_1 ∈ univ.erase x, f x_1 x ≤ ∑ x, ∑ x_1 ∈ univ.erase x, g x x_1 + ∑ x, ∑ x_1 ∈ univ.erase x, g x_1 x -/ linarith [off_comm f, off_comm g]

lemma bohm_eq (R : κ → Space) (S : κ → Spl) {y} (hy : ∀ a, y ≠ R a) : bohm R S y =
    ∑ a, b1 (S a) ‖y - R a‖ + ∑ a, ∑ b ∈ univ.erase a, cross (S a) (S b) (y - R a) (y - R b) / 2 := by
  have r0 (a) : ‖y - R a‖ ≠ 0 := by simpa [sub_eq_zero] using hy a
  rw [bohm, ← real_inner_self_eq_norm_sq, sum_inner]
  --> ⊢ ∑ a, (3 * (S a).f 1 ‖y - R a‖ - 3 * (S a).f 2 ‖y - R a‖ / (2 * ‖y - R a‖)) + (∑ i, inner ℝ ((3 * (S i).f 2 ‖y - R i‖ / ‖y - R i‖) • (y - R i)) (∑ a, (3 * (S a).f 2 ‖y - R a‖ / ‖y - R a‖) • (y - R a))) / 2 = …
  simp only [inner_sum, sum_div]
  --> ⊢ … + ∑ x, ∑ i, inner ℝ ((3 * (S x).f 2 ‖y - R x‖ / ‖y - R x‖) • (y - R x)) … / 2 = …
  rw [off_split, ← add_assoc, ← sum_add_distrib]
  --> ⊢ ∑ x, (3 * (S x).f 1 ‖y - R x‖ - 3 * (S x).f 2 ‖y - R x‖ / (2 * ‖y - R x‖) + inner ℝ … ((3 * (S x).f 2 ‖y - R x‖ / ‖y - R x‖) • (y - R x)) / 2) + ∑ a, ∑ b ∈ univ.erase a, inner ℝ ((3 * (S a).f 2 ‖y - R a‖ / ‖y - R a‖) • (y - R a)) ((3 * (S b).f 2 ‖y - R b‖ / ‖y - R b‖) • (y - R b)) / 2 = …
  simp only [real_inner_smul_left, real_inner_smul_right]
  --> ⊢ ∑ x, (… + 3 * (S x).f 2 ‖y - R x‖ / ‖y - R x‖ * (3 * (S x).f 2 ‖y - R x‖ / ‖y - R x‖ * inner ℝ (y - R x) (y - R x)) / 2) + ∑ x, ∑ x_1 ∈ univ.erase x, 3 * (S x_1).f 2 ‖y - R x_1‖ / ‖y - R x_1‖ * (3 * (S x).f 2 ‖y - R x‖ / ‖y - R x‖ * inner ℝ (y - R x) (y - R x_1)) / 2 = …
  congr 1
  --> ⊢ … = ∑ a, b1 (S a) ‖y - R a‖
  · refine sum_congr rfl fun a _ => ?_
    --> a : κ;  x✝ : a ∈ univ
    --> ⊢ 3 * (S a).f 1 ‖y - R a‖ - 3 * (S a).f 2 ‖y - R a‖ / (2 * ‖y - R a‖) + 3 * (S a).f 2 ‖y - R a‖ / ‖y - R a‖ * (3 * (S a).f 2 ‖y - R a‖ / ‖y - R a‖ * inner ℝ (y - R a) (y - R a)) / 2 = b1 (S a) ‖y - R a‖
    have := r0 a; rw [real_inner_self_eq_norm_sq, b1]; /-> this : ‖y - R a‖ ≠ 0  ⊢ … + 3 * (S a).f 2 ‖y - R a‖ / ‖y - R a‖ * (3 * (S a).f 2 ‖y - R a‖ / ‖y - R a‖ * ‖y - R a‖ ^ 2) / 2 = 3 * (S a).f 1 ‖y - R a‖ - 3 * (S a).f 2 ‖y - R a‖ / (2 * ‖y - R a‖) + (3 * (S a).f 2 ‖y - R a‖) ^ 2 / 2 -/ field_simp
  --> ⊢ ∑ x, ∑ x_1 ∈ univ.erase x, 3 * (S x_1).f 2 ‖y - R x_1‖ / ‖y - R x_1‖ * (3 * (S x).f 2 ‖y - R x‖ / ‖y - R x‖ * inner ℝ (y - R x) (y - R x_1)) / 2 = ∑ a, ∑ b ∈ univ.erase a, cross (S a) (S b) (y - R a) (y - R b) / 2
  · exact sum_congr rfl fun a _ => sum_congr rfl fun b _ => by unfold cross; /-> a : κ;  x✝¹ : a ∈ univ;  b : κ;  x✝ : b ∈ univ.erase a  ⊢ 3 * (S b).f 2 ‖y - R b‖ / ‖y - R b‖ * (3 * (S a).f 2 ‖y - R a‖ / ‖y - R a‖ * inner ℝ (y - R a) (y - R b)) / 2 = 3 * (S a).f 2 ‖y - R a‖ * (3 * (S b).f 2 ‖y - R b‖) * (inner ℝ (y - R a) (y - R b) / (‖y - R a‖ * ‖y - R b‖)) / 2 -/ ring

/-- `f` has an integral, and it is at most `C`. -/
def IL (f : Space → ℝ) (C : ℝ) : Prop := Integrable f ∧ ∫ y, f y ≤ C

lemma IL.add {f g C D} (h : IL f C) (k : IL g D) : IL (fun y => f y + g y) (C + D) :=
  ⟨h.1.add k.1, (integral_add h.1 k.1).trans_le (add_le_add h.2 k.2)⟩
lemma IL.mul {f C} {c : ℝ} (h : IL f C) (hc : 0 ≤ c) : IL (fun y => c * f y) (c * C) :=
  ⟨h.1.const_mul c, by rw [integral_const_mul]; /-> ⊢ c * ∫ (a : Space), f a ≤ c * C -/ exact mul_le_mul_of_nonneg_left h.2 hc⟩
lemma IL.sum {ι : Type} {s : Finset ι} {f : ι → Space → ℝ} {C : ι → ℝ} (h : ∀ i ∈ s, IL (f i) (C i)) : IL (fun y => ∑ i ∈ s, f i y) (∑ i ∈ s, C i) :=
  ⟨integrable_finsetSum _ fun i hi => (h i hi).1, (integral_finsetSum _ fun i hi => (h i hi).1).trans_le (sum_le_sum fun i hi => (h i hi).2)⟩
lemma IL.le {f C D} (h : IL f C) (k : C ≤ D) : IL f D := ⟨h.1, h.2.trans k⟩

lemma Spl.zero (s : Spl) {r : ℝ} (h : ∀ j < s.n, s.x j ≤ r) (k : ℕ) : s.f (k + 1) r = 0 :=
  sum_eq_zero fun j hj => by simp [h j (mem_range.1 hj)]

def tipS (A D : ℝ) : Spl := ⟨1, fun _ => 2 * A / (3 * D ^ 2), fun _ => D⟩

lemma tip_zero {A D r : ℝ} (h : D ≤ r) (k) : (tipS A D).f (k + 1) r = 0 := Spl.zero _ (fun _ _ => h) k
lemma tip_out {A D r : ℝ} (h : D ≤ r) : b1 (tipS A D) r = 0 := by simp [b1, tip_zero h]

lemma tip_in {A D r : ℝ} (hA : 0 ≤ A) (hD : 4 * A * D ≤ 1) (hr : 0 < r) (h : r < D) :
    0 ≤ b1 (tipS A D) r + A / r ∧ b1 (tipS A D) r + A / r ≤ A * (4.5 - 3 * r / D) / D := by
  have D0 := hr.trans h
  --> D0 : 0 < D
  have e : b1 (tipS A D) r + A / r = A * (4 - 3 * r / D + 4 * A * D * (1 - r / D) ^ 4 / 2) / D := by
    simp [b1, tipS, Spl.f, h.le]; field_simp; /-> ⊢ 2 * A * ((D - r) * (D ^ 2 * (2 * r - (D - r)) + 2 * A * r * (D - r) ^ 3) + D ^ 4) = A * r * (2 * D ^ 2 * (D * 4 - 3 * r) + A * (D - r) ^ 4 * 4) -/ ring
  have s0 : 0 < r / D := by positivity
  have s1 : r / D < 1 := (div_lt_one D0).2 h
  have h1 : 4 * A * D * (1 - r / D) ^ 4 ≤ 1 := mul_le_one₀ hD (by positivity) (pow_le_one₀ (by linarith) (by linarith))
  have h0 : 0 ≤ 4 * A * D * (1 - r / D) ^ 4 := by positivity
  rw [e, mul_div_assoc 3]
  --> ⊢ 0 ≤ A * (4 - 3 * (r / D) + 4 * A * D * (1 - r / D) ^ 4 / 2) / D ∧ A * (4 - 3 * (r / D) + 4 * A * D * (1 - r / D) ^ 4 / 2) / D ≤ A * (4.5 - 3 * (r / D)) / D
  exact ⟨div_nonneg (mul_nonneg hA (by linarith)) D0.le, by gcongr A * ?_ / D; /-> ⊢ 4 - 3 * (r / D) + 4 * A * D * (1 - r / D) ^ 4 / 2 ≤ 4.5 - 3 * (r / D) -/ linarith⟩

lemma jj_nonneg (D : ℝ) (y : Space) : 0 ≤ jj D ‖y‖ := by unfold jj; /-> ⊢ 0 ≤ if ‖y‖ < D then ‖y‖⁻¹ else 0 -/ positivity

lemma tri (y a b : Space) : ‖a - b‖ ≤ ‖y - a‖ + ‖y - b‖ := by
  simpa only [dist_eq_norm] using dist_triangle_left a b y

lemma tips {R : κ → Space} (hR : Function.Injective R) (T : κ → Prop) [DecidablePred T] {A D : ℝ} (hA : 0 < A) (D0 : 0 < D) (hD : 4 * A * D ≤ 1) :
    ∃ S : κ → Spl, (∀ a r, 0 ≤ r → 0 ≤ (S a).f 3 r) ∧ Cost R S (fun y => -∑ a, b1 (tipS (if T a then A else 0) D) ‖y - R a‖)
      (∑ a, ∑ b ∈ univ.erase a, 600 * Real.pi * A ^ 2 * D * jj (2 * D) ‖R a - R b‖) := by
  have R0 {a b} (h : b ≠ a) : 0 < ‖R a - R b‖ := by simpa [sub_eq_zero] using (hR.ne h).symm
  have ex (a) : ∃ d, 0 < d ∧ d ≤ D ∧ (∀ b, b ≠ a → 2 * d ≤ ‖R a - R b‖) ∧ (d < D → ∃ b, b ≠ a ∧ ‖R a - R b‖ = 2 * d) := by
    obtain ⟨b, -, hb⟩ := exists_min_image univ (fun b => if b = a then D else ‖R a - R b‖ / 2) ⟨a, mem_univ _⟩
    --> b : κ
    --> hb : ∀ x' ∈ univ, (if b = a then D else ‖R a - R b‖ / 2) ≤ if x' = a then D else ‖R a - R x'‖ / 2
    refine ⟨if b = a then D else ‖R a - R b‖ / 2, ?_, by simpa using hb a, fun c hc => ?_, fun h => ⟨b, by grind⟩⟩
    --> ⊢ 0 < if b = a then D else ‖R a - R b‖ / 2
    · split_ifs with h; /-> h : b = a  ⊢ 0 < D -/ exacts [D0, half_pos (R0 h)]
    --> c : κ;  hc : c ≠ a  ⊢ (2 * if b = a then D else ‖R a - R b‖ / 2) ≤ ‖R a - R c‖
    · have := hb c (mem_univ _); rw [if_neg hc] at this; /-> this : (if b = a then D else ‖R a - R b‖ / 2) ≤ ‖R a - R c‖ / 2 -/ linarith
  choose d d0 d1 d2 d3 using ex
  --> d : κ → ℝ;  d0 : ∀ (a : κ), 0 < d a;  d1 : ∀ (a : κ), d a ≤ D
  --> d2 : ∀ (a b : κ), b ≠ a → 2 * d a ≤ ‖R a - R b‖
  --> d3 : ∀ (a : κ), d a < D → ∃ b, b ≠ a ∧ ‖R a - R b‖ = 2 * d a
  have hd (a) : 4 * A * d a ≤ 1 := by nlinarith [d1 a]
  let S (a) := tipS (if T a then A else 0) (d a)
  have J (a) : IL (fun y => jj D ‖y - R a‖) (2 * Real.pi * D) := ⟨(jj_int D0 _).1, (jj_int D0 _).2.le⟩
  refine ⟨S, fun a r _ => by simp only [S, tipS, Spl.f]; positivity, _,
    (IL.sum (s := univ) fun a _ => IL.sum (s := univ.erase a) fun b _ =>
      (((((J a).mul zero_le_two).add ((J a).add (J b))).mul (mul_nonneg (sq_nonneg (5 * A)) (jj_nonneg (2 * D) (R a - R b)))).mul zero_le_three).le (le_of_eq (by ring))), fun y hy => ?_⟩
  --> y : Space;  hy : ∀ (a : κ), y ≠ R a
  --> ⊢ Real.exp (4 * del R S y) * max (… y + bohm R S y) 0 ^ 2 ≤ ∑ i, ∑ i_1 ∈ univ.erase i, 3 * ((5 * A) ^ 2 * jj (2 * D) ‖R i - R i_1‖ * (2 * jj D ‖y - R i‖ + (jj D ‖y - R i‖ + jj D ‖y - R i_1‖)))
  have r0 (a) : 0 < ‖y - R a‖ := by simpa [sub_eq_zero] using hy a
  have dis {a b} (h : b ≠ a) : d a ≤ ‖y - R a‖ ∨ d b ≤ ‖y - R b‖ := by
    by_contra! k; /-> k : ‖y - R a‖ < d a ∧ ‖y - R b‖ < d b  ⊢ False -/ linarith [d2 a b h, d2 b a h.symm, norm_sub_rev (R a) (R b), tri y (R a) (R b)]
  have E : Real.exp (4 * del R S y) ≤ 3 := by
    refine le_trans (Real.exp_le_exp.2 ?_) Real.exp_one_lt_three.le
    --> ⊢ 4 * del R S y ≤ 1
    by_cases h : ∃ a, ‖y - R a‖ < d a
    --> h : ∃ a, ‖y - R a‖ < d a
    · obtain ⟨a, ha⟩ := h
      --> a : κ;  ha : ‖y - R a‖ < d a
      have := d0 a
      --> this : 0 < d a
      rw [del, sum_eq_single a (fun b _ hb => tip_zero ((dis hb).resolve_left ha.not_ge) 2) (by simp)]
      --> ⊢ 4 * (tipS (if T a then A else 0) (d a)).f (2 + 1) ‖y - R a‖ ≤ 1
      have : (S a).f 3 ‖y - R a‖ ≤ 2 * A / (3 * d a ^ 2) * d a ^ 3 := by
        simp only [S, tipS, Spl.f, sum_range_one]; gcongr
        --> ⊢ (if T a then A else 0) ≤ A
        · split_ifs <;> linarith
        --> ⊢ max (d a - ‖y - R a‖) 0 ≤ d a
        · simp [this.le]
      rw [show 2 * A / (3 * d a ^ 2) * d a ^ 3 = 4 * A * d a / 6 by field_simp; ring] at this; /-> this : (S a).f 3 ‖y - R a‖ ≤ 4 * A * d a / 6 -/ linarith [hd a]
    --> h : ¬∃ a, ‖y - R a‖ < d a
    · rw [del, sum_eq_zero fun a _ => tip_zero (not_lt.1 fun k => h ⟨a, k⟩) 2]; /-> ⊢ 4 * 0 ≤ 1 -/ simp
  obtain ⟨t, ht⟩ : ∃ t : κ → ℝ, ∀ a, t a = max (b1 (S a) ‖y - R a‖ - b1 (tipS (if T a then A else 0) D) ‖y - R a‖) 0 := ⟨_, fun _ => rfl⟩
  have t0 (a) : 0 ≤ t a := ht a ▸ le_max_right _ _
  have t1 (a) : t a = 0 ∨ ‖y - R a‖ < D ∧ d a < D ∧ t a ≤ 5 * A / ‖y - R a‖ ∧ t a ≤ 5 * A / d a := by
    by_cases h1 : T a; swap; /-> h1 : ¬T a -/ simp [ht, S, h1, b1, tipS, Spl.f]
    --> h1 : T a
    rcases le_or_gt D ‖y - R a‖ with h2 | h2; /-> h2 : D ≤ ‖y - R a‖ -/ simp [ht, S, tip_out h2, tip_out ((d1 a).trans h2)]
    --> h2 : ‖y - R a‖ < D
    rcases (d1 a).eq_or_lt with h3 | h3; /-> h3 : d a = D -/ simp [ht, S, h3]
    --> h3 : d a < D
    have := r0 a; have := d0 a
    --> this✝ : 0 < ‖y - R a‖;  this : 0 < d a
    suffices t a ≤ 5 * A / max ‖y - R a‖ (d a) from .inr ⟨h2, h3, this.trans (by gcongr; simp), this.trans (by gcongr; /-> this : t a ≤ 5 * A / max ‖y - R a‖ (d a)  ⊢ d a ≤ max ‖y - R a‖ (d a) -/ simp)⟩
    simp only [ht, S, if_pos h1]; refine max_le ?_ (by positivity)
    --> ⊢ b1 (tipS A (d a)) ‖y - R a‖ - b1 (tipS A D) ‖y - R a‖ ≤ 5 * A / max ‖y - R a‖ (d a)
    have k := (tip_in hA.le hD (r0 a) h2).1
    --> k : 0 ≤ b1 (tipS A D) ‖y - R a‖ + A / ‖y - R a‖
    rcases le_or_gt (d a) ‖y - R a‖ with h4 | h4
    --> h4 : d a ≤ ‖y - R a‖
    · rw [tip_out h4, max_eq_left h4, mul_div_assoc]; /-> ⊢ 0 - b1 (tipS A D) ‖y - R a‖ ≤ 5 * (A / ‖y - R a‖) -/ linarith [div_pos hA (r0 a)]
    --> h4 : ‖y - R a‖ < d a
    · have k2 := (tip_in hA.le (hd a) (r0 a) h4).2
      --> k2 : b1 (tipS A (d a)) ‖y - R a‖ + A / ‖y - R a‖ ≤ A * (4.5 - 3 * ‖y - R a‖ / d a) / d a
      have : A * (4.5 - 3 * ‖y - R a‖ / d a) / d a ≤ A * 5 / d a := by gcongr; /-> ⊢ 4.5 - 3 * ‖y - R a‖ / d a ≤ 5 -/ linarith [show 0 ≤ 3 * ‖y - R a‖ / d a by positivity]
      rw [max_eq_right h4.le, mul_comm 5]; /-> ⊢ b1 (tipS A (d a)) ‖y - R a‖ - b1 (tipS A D) ‖y - R a‖ ≤ A * 5 / d a -/ linarith
  have V : max (-∑ a, b1 (tipS (if T a then A else 0) D) ‖y - R a‖ + bohm R S y) 0 ≤ ∑ a, t a := by
    refine max_le ?_ (sum_nonneg fun a _ => t0 a)
    --> ⊢ -∑ a, b1 (tipS (if T a then A else 0) D) ‖y - R a‖ + bohm R S y ≤ ∑ a, t a
    have : ∑ a, ∑ b ∈ univ.erase a, cross (S a) (S b) (y - R a) (y - R b) / 2 = 0 := sum_eq_zero fun a _ => sum_eq_zero fun b hb => by
      --> a : κ;  x✝ : a ∈ univ;  b : κ;  hb : b ∈ univ.erase a
      --> ⊢ cross (S a) (S b) (y - R a) (y - R b) / 2 = 0
      rcases dis (ne_of_mem_erase hb) with h | h <;> simp [cross, S, tip_zero h]
    rw [bohm_eq R S hy, this, add_zero, neg_add_eq_sub, ← sum_sub_distrib]
    --> ⊢ ∑ x, (b1 (S x) ‖y - R x‖ - b1 (tipS (if T x then A else 0) D) ‖y - R x‖) ≤ ∑ a, t a
    exact sum_le_sum fun a _ => ht a ▸ le_max_left _ _
  refine (mul_le_mul E (pow_le_pow_left₀ (le_max_right _ _) V 2) (sq_nonneg _) zero_le_three).trans ?_
  --> ⊢ 3 * (∑ a, t a) ^ 2 ≤ …
  simp only [← mul_sum]; gcongr 1
  --> ⊢ (∑ a, t a) ^ 2 ≤ ∑ i, ∑ i_1 ∈ univ.erase i, … * …
  rw [pow_two, sum_mul_sum, off_split]
  --> ⊢ ∑ a, t a * t a + ∑ a, ∑ b ∈ univ.erase a, t a * t b ≤ …
  simp only [mul_add _ (2 * jj _ _), sum_add_distrib]
  --> ⊢ … ≤ ∑ x, ∑ x_1 ∈ univ.erase x, (5 * A) ^ 2 * jj (2 * D) ‖R x - R x_1‖ * (2 * jj D ‖y - R x‖) + ∑ x, ∑ x_1 ∈ univ.erase x, (5 * A) ^ 2 * jj (2 * D) ‖R x - R x_1‖ * (jj D ‖y - R x‖ + jj D ‖y - R x_1‖)
  have J0 (a) := jj_nonneg D (y - R a)
  --> J0 : ∀ (a : κ), 0 ≤ jj D ‖y - R a‖
  have K0 (a b) := mul_nonneg (sq_nonneg (5 * A)) (jj_nonneg (2 * D) (R a - R b))
  --> K0 : ∀ (a b : κ), 0 ≤ (5 * A) ^ 2 * jj (2 * D) ‖R a - R b‖
  refine add_le_add (sum_le_sum fun a _ => ?_) (sum_le_sum fun a _ => sum_le_sum fun b hb => ?_)
  --> a : κ;  x✝ : a ∈ univ
  --> ⊢ t a * t a ≤ ∑ x ∈ univ.erase a, (5 * A) ^ 2 * jj (2 * D) ‖R a - R x‖ * (2 * jj D ‖y - R a‖)
  · have nn (b) (_ : b ∈ univ.erase a) := mul_nonneg (K0 a b) (mul_nonneg zero_le_two (J0 a))
    --> nn : ∀ b ∈ univ.erase a, 0 ≤ (5 * A) ^ 2 * jj (2 * D) ‖R a - R b‖ * (2 * jj D ‖y - R a‖)
    rcases t1 a with h | ⟨h1, h2, h3, h4⟩; rw [h, mul_zero]; /-> h : t a = 0  ⊢ 0 ≤ ∑ x ∈ univ.erase a, (5 * A) ^ 2 * jj (2 * D) ‖R a - R x‖ * (2 * jj D ‖y - R a‖) -/ exact sum_nonneg nn
    --> h1 : ‖y - R a‖ < D;  h2 : d a < D;  h3 : t a ≤ 5 * A / ‖y - R a‖;  h4 : t a ≤ 5 * A / d a
    obtain ⟨b, hb, e⟩ := d3 a h2
    --> b : κ;  hb : b ≠ a;  e : ‖R a - R b‖ = 2 * d a
    refine le_trans ((mul_le_mul h3 h4 (t0 a) ((t0 a).trans h3)).trans_eq ?_) (single_le_sum nn (mem_erase.2 ⟨hb, mem_univ _⟩))
    --> ⊢ 5 * A / ‖y - R a‖ * (5 * A / d a) = (5 * A) ^ 2 * jj (2 * D) ‖R a - R b‖ * (2 * jj D ‖y - R a‖)
    rw [jj, jj, e, if_pos h1, if_pos (by linarith)]; /-> ⊢ 5 * A / ‖y - R a‖ * (5 * A / d a) = (5 * A) ^ 2 * (2 * d a)⁻¹ * (2 * ‖y - R a‖⁻¹) -/ ring
  --> a : κ;  x✝ : a ∈ univ;  b : κ;  hb : b ∈ univ.erase a
  --> ⊢ t a * t b ≤ (5 * A) ^ 2 * jj (2 * D) ‖R a - R b‖ * (jj D ‖y - R a‖ + jj D ‖y - R b‖)
  · have nn := mul_nonneg (K0 a b) (add_nonneg (J0 a) (J0 b))
    --> nn : 0 ≤ (5 * A) ^ 2 * jj (2 * D) ‖R a - R b‖ * (jj D ‖y - R a‖ + jj D ‖y - R b‖)
    rcases t1 a with h | ⟨h1, -, h3, -⟩; /-> h : t a = 0 -/ rwa [h, zero_mul]
    --> h1 : ‖y - R a‖ < D;  h3 : t a ≤ 5 * A / ‖y - R a‖
    rcases t1 b with h | ⟨h2, -, h4, -⟩; /-> h : t b = 0 -/ rwa [h, mul_zero]
    --> h2 : ‖y - R b‖ < D;  h4 : t b ≤ 5 * A / ‖y - R b‖
    refine (mul_le_mul h3 h4 (t0 b) ((t0 a).trans h3)).trans ?_
    --> ⊢ 5 * A / ‖y - R a‖ * (5 * A / ‖y - R b‖) ≤ …
    have := r0 a; have := r0 b; have := R0 (ne_of_mem_erase hb); have := tri y (R a) (R b)
    --> this✝² : 0 < ‖y - R a‖;  this✝¹ : 0 < ‖y - R b‖;  this✝ : 0 < ‖R a - R b‖
    --> this : ‖R a - R b‖ ≤ ‖y - R a‖ + ‖y - R b‖
    rw [jj, jj, jj, if_pos h1, if_pos h2, if_pos (by linarith)]; field_simp; /-> ⊢ ‖R a - R b‖ ≤ ‖y - R b‖ + ‖y - R a‖ -/ linarith

/-! ## Gaussian integrals, the long-range part of the Coulomb potential, and sectors -/
open Real

lemma gint {a : ℝ} (ha : 0 < a) : ∫ y : Space, exp (-a * ‖y‖ ^ 2) = π / a := by
  simpa using GaussianFourier.integral_rexp_neg_mul_sq_norm (V := Space) ha

/-- `f` has the integral `C`. -/
def IE (f : Space → ℝ) (C : ℝ) : Prop := Integrable f ∧ ∫ y, f y = C

lemma IE.mul {f C} (h : IE f C) (c : ℝ) : IE (fun y => c * f y) (c * C) := ⟨h.1.const_mul c, by rw [integral_const_mul, h.2]⟩
lemma IE.add {f g C D} (h : IE f C) (k : IE g D) : IE (fun y => f y + g y) (C + D) := ⟨h.1.add k.1, by rw [integral_add h.1 k.1, h.2, k.2]⟩
lemma IE.sum {ι : Type} (s : Finset ι) {f : ι → Space → ℝ} {C : ι → ℝ} (h : ∀ i ∈ s, IE (f i) (C i)) : IE (fun y => ∑ i ∈ s, f i y) (∑ i ∈ s, C i) :=
  ⟨integrable_finsetSum _ fun i hi => (h i hi).1, (integral_finsetSum _ fun i hi => (h i hi).1).trans (sum_congr rfl fun i hi => (h i hi).2)⟩
lemma IE.congr {f g C D} (h : IE f C) (e : ∀ y, f y = g y) (k : C = D) : IE g D := funext e ▸ k ▸ h
lemma IE.le {f g C D} (h : IE f C) (k : IE g D) (e : ∀ y, f y ≤ g y) : C ≤ D := h.2 ▸ k.2 ▸ integral_mono h.1 k.1 e

lemma gconv {a b : ℝ} (ha : 0 < a) (hb : 0 < b) (u v : Space) :
    IE (fun y => exp (-a * ‖y - u‖ ^ 2) * exp (-b * ‖y - v‖ ^ 2)) (π / (a + b) * exp (-(a * b / (a + b)) * ‖u - v‖ ^ 2)) := by
  have h : IE (fun y => exp (-(a + b) * ‖y - (a + b)⁻¹ • (a • u + b • v)‖ ^ 2)) (π / (a + b)) := by
    have := (integral_sub_right_eq_self _ ((a + b)⁻¹ • (a • u + b • v))).trans (gint (add_pos ha hb))
    --> this : ∫ (x : Space), rexp (-(a + b) * ‖x - (a + b)⁻¹ • (a • u + b • v)‖ ^ 2) ∂volume = π / (a + b)
    exact ⟨.of_integral_ne_zero (by rw [this]; positivity), this⟩
  refine (h.mul (exp (-(a * b / (a + b)) * ‖u - v‖ ^ 2))).congr (fun y => ?_) (mul_comm _ _)
  --> y : Space
  --> ⊢ … * rexp (-(a + b) * ‖y - (a + b)⁻¹ • (a • u + b • v)‖ ^ 2) = rexp (-a * ‖y - u‖ ^ 2) * rexp (-b * ‖y - v‖ ^ 2)
  simp only [← exp_add]; congr 1; simp [EuclideanSpace.norm_sq_eq]; field_simp; /-> ⊢ -(a * b * (a + b) * ((u.ofLp 0 - v.ofLp 0) ^ 2 + (u.ofLp 1 - v.ofLp 1) ^ 2)) + (-b + -a) * (((a + b) * y.ofLp 0 - (a * u.ofLp 0 + b * v.ofLp 0)) ^ 2 + ((a + b) * y.ofLp 1 - (a * u.ofLp 1 + b * v.ofLp 1)) ^ 2) = (a + b) ^ 2 * (-(a * ((y.ofLp 0 - u.ofLp 0) ^ 2 + (y.ofLp 1 - u.ofLp 1) ^ 2)) + -(b * ((y.ofLp 0 - v.ofLp 0) ^ 2 + (y.ofLp 1 - v.ofLp 1) ^ 2))) -/ ring

lemma gfour {a : ℝ} (ha : 0 < a) (u : Space) :
    IE (fun k => π / a * exp (-(1 / (4 * a)) * ‖k‖ ^ 2) * cos (inner ℝ u k)) (4 * π ^ 2 * exp (-a * ‖u‖ ^ 2)) := by
  obtain ⟨c, hc⟩ : ∃ c, c = 1 / (4 * a) := ⟨_, rfl⟩
  have c0 : 0 < c := by rw [hc]; /-> ⊢ 0 < 1 / (4 * a) -/ positivity
  have i := GaussianFourier.integrable_cexp_neg_mul_sq_norm_add (b := c) c0 Complex.I u
  --> i : Integrable (fun v => Complex.exp (-↑c * ↑‖v‖ ^ 2 + Complex.I * ↑(inner ℝ u v))) volume
  have e := GaussianFourier.integral_cexp_neg_mul_sq_norm_add (b := c) c0 Complex.I u
  --> e : ∫ (v : Space), Complex.exp (-↑c * ↑‖v‖ ^ 2 + Complex.I * ↑(inner ℝ u v)) = (↑π / ↑c) ^ (↑(Module.finrank ℝ Space) / 2) * Complex.exp (Complex.I ^ 2 * ↑‖u‖ ^ 2 / (4 * ↑c))
  replace e := e.trans (b := _) (c := ((π / c * exp (-‖u‖ ^ 2 / (4 * c)) : ℝ) : ℂ)) (by simp)
  --> e : … = ↑(π / c * rexp (-‖u‖ ^ 2 / (4 * c)))
  refine (IE.mul ⟨i.re, (integral_re i).trans (congrArg _ e)⟩ (π / a)).congr (fun k => ?_) ?_
  --> k : Space  ⊢ π / a * RCLike.re (Complex.exp (-↑c * ↑‖k‖ ^ 2 + Complex.I * ↑(inner ℝ u k))) = …
  · rw [← hc]; /-> ⊢ … = π / a * rexp (-c * ‖k‖ ^ 2) * cos (inner ℝ u k) -/ simp [Complex.exp_re, ← Complex.ofReal_pow, mul_assoc]
  --> ⊢ π / a * RCLike.re ↑(π / c * rexp (-‖u‖ ^ 2 / (4 * c))) = 4 * π ^ 2 * rexp (-a * ‖u‖ ^ 2)
  · rw [RCLike.re_to_complex, Complex.ofReal_re, hc]; /-> ⊢ π / a * (π / (1 / (4 * a)) * rexp (-‖u‖ ^ 2 / (4 * (1 / (4 * a))))) = 4 * π ^ 2 * rexp (-a * ‖u‖ ^ 2) -/ field_simp

lemma cos_sum {P : Type} [Fintype P] (x : P → Space) (w : P → ℝ) (M : P → P → ℝ) (h : ∀ z : P → ℝ, 0 ≤ ∑ p, ∑ q, z p * z q * M p q) (k : Space) :
    0 ≤ ∑ p, ∑ q, w p * w q * (M p q * cos (inner ℝ (x p - x q) k)) := by
  refine (add_nonneg (h fun p => w p * cos (inner ℝ (x p) k)) (h fun p => w p * sin (inner ℝ (x p) k))).trans_eq ?_
  --> ⊢ ∑ p, ∑ q, w p * cos (inner ℝ (x p) k) * (w q * cos (inner ℝ (x q) k)) * M p q + ∑ p, ∑ q, w p * sin (inner ℝ (x p) k) * (w q * sin (inner ℝ (x q) k)) * M p q = …
  simp only [← sum_add_distrib, inner_sub_left, cos_sub]
  --> ⊢ ∑ x_1, ∑ x_2, (w x_1 * cos (inner ℝ (x x_1) k) * (w x_2 * cos (inner ℝ (x x_2) k)) * M x_1 x_2 + w x_1 * sin (inner ℝ (x x_1) k) * (w x_2 * sin (inner ℝ (x x_2) k)) * M x_1 x_2) = ∑ x_1, ∑ x_2, w x_1 * w x_2 * (M x_1 x_2 * (cos (inner ℝ (x x_1) k) * cos (inner ℝ (x x_2) k) + sin (inner ℝ (x x_1) k) * sin (inner ℝ (x x_2) k)))
  exact sum_congr rfl fun p _ => sum_congr rfl fun q _ => by ring

lemma bochner {P : Type} [Fintype P] (x : P → Space) (w : P → ℝ) (M : ℝ → P → P → ℝ) (V : P → P → ℝ)
    (h : ∀ s, 0 ≤ s → ∀ z : P → ℝ, 0 ≤ ∑ p, ∑ q, z p * z q * M s p q)
    (e : ∀ p q, IE (fun k => M (‖k‖ ^ 2) p q * cos (inner ℝ (x p - x q) k)) (4 * π ^ 2 * V p q)) : 0 ≤ ∑ p, ∑ q, w p * w q * V p q := by
  have := (integral_nonneg fun k => cos_sum x w _ (h (‖k‖ ^ 2) (sq_nonneg _)) k).trans_eq
    (IE.sum univ fun p _ => IE.sum univ fun q _ => (e p q).mul (w p * w q)).2
  --> this : 0 ≤ ∑ i, ∑ i_1, w i * w i_1 * (4 * π ^ 2 * V i i_1)
  simp only [mul_left_comm _ (4 * π ^ 2), ← mul_sum] at this
  --> this : 0 ≤ 4 * π ^ 2 * ∑ i, ∑ i_1, w i * w i_1 * V i i_1
  exact nonneg_of_mul_nonneg_right this (by positivity)

/-- `erf (o r) / r`, as a function of `s = r ^ 2`. -/
def lr (o s : ℝ) : ℝ := 2 / √π * ∫ t in 0..o, exp (-s * t ^ 2)

lemma lr_psd {o : ℝ} (ho : 0 < o) {P : Type} [Fintype P] (x : P → Space) (w : P → ℝ) : 0 ≤ ∑ p, ∑ q, w p * w q * lr o (‖x p - x q‖ ^ 2) := by
  simp only [lr, mul_left_comm _ (2 / √π), ← mul_sum]; refine mul_nonneg (by positivity) ?_
  --> ⊢ 0 ≤ ∑ i, ∑ i_1, w i * w i_1 * ∫ (t : ℝ) in 0..o, rexp (-‖x i - x i_1‖ ^ 2 * t ^ 2)
  simp only [← intervalIntegral.integral_const_mul]
  --> ⊢ 0 ≤ ∑ x_1, ∑ x_2, ∫ (x_3 : ℝ) in 0..o, w x_1 * w x_2 * rexp (-‖x x_1 - x x_2‖ ^ 2 * x_3 ^ 2)
  rw [← Fintype.sum_prod_type', ← intervalIntegral.integral_finsetSum fun _ _ => Continuous.intervalIntegrable (by fun_prop) _ _, intervalIntegral.integral_of_le ho.le]
  --> ⊢ 0 ≤ ∫ (x_1 : ℝ) in Set.Ioc 0 o, ∑ i, w i.1 * w i.2 * rexp (-‖x i.1 - x i.2‖ ^ 2 * x_1 ^ 2) ∂volume
  refine setIntegral_nonneg measurableSet_Ioc fun t ht => ?_
  --> t : ℝ;  ht : t ∈ Set.Ioc 0 o  ⊢ 0 ≤ ∑ i, w i.1 * w i.2 * rexp (-‖x i.1 - x i.2‖ ^ 2 * t ^ 2)
  have := ht.1
  --> this : 0 < t
  rw [Fintype.sum_prod_type]
  --> ⊢ 0 ≤ ∑ x_1, ∑ y, w (x_1, y).1 * w (x_1, y).2 * rexp (-‖x (x_1, y).1 - x (x_1, y).2‖ ^ 2 * t ^ 2)
  refine bochner x w (fun s _ _ => π / t ^ 2 * exp (-(1 / (4 * t ^ 2)) * s)) _ (fun s _ z => ?_)
    fun p q => (gfour (a := t ^ 2) (by positivity) _).congr (fun _ => rfl) (by ring_nf)
  --> s : ℝ;  x✝ : 0 ≤ s;  z : P → ℝ
  --> ⊢ 0 ≤ ∑ p, ∑ q, z p * z q * (π / t ^ 2 * rexp (-(1 / (4 * t ^ 2)) * s))
  simp only [← sum_mul, ← mul_sum]; /-> ⊢ 0 ≤ ((∑ i, z i) * ∑ i, z i) * (π / t ^ 2 * rexp (-(1 / (4 * t ^ 2)) * s)) -/ exact mul_nonneg (mul_self_nonneg _) (by positivity)

lemma lr_anti {o s t : ℝ} (ho : 0 < o) (h : s ≤ t) : lr o t ≤ lr o s :=
  mul_le_mul_of_nonneg_left (intervalIntegral.integral_mono ho.le (Continuous.intervalIntegrable (by fun_prop) _ _)
    (Continuous.intervalIntegrable (by fun_prop) _ _) fun x => by dsimp only; gcongr) (by positivity)

lemma lr_conv {o a b u v : ℝ} (ho : 0 < o) (hu : 0 ≤ u) (hv : 0 ≤ v) (h : u + v = 1) : lr o (u * a + v * b) ≤ u * lr o a + v * lr o b := by
  simp only [lr, mul_left_comm _ (2 / √π), ← mul_add]; gcongr 1
  --> ⊢ ∫ (t : ℝ) in 0..o, rexp (-(u * a + v * b) * t ^ 2) ≤ (u * ∫ (t : ℝ) in 0..o, rexp (-a * t ^ 2)) + v * ∫ (t : ℝ) in 0..o, rexp (-b * t ^ 2)
  simp only [← intervalIntegral.integral_const_mul]
  --> ⊢ … ≤ (∫ (x : ℝ) in 0..o, u * rexp (-a * x ^ 2)) + ∫ (x : ℝ) in 0..o, v * rexp (-b * x ^ 2)
  rw [← intervalIntegral.integral_add (Continuous.intervalIntegrable (by fun_prop) _ _) (Continuous.intervalIntegrable (by fun_prop) _ _)]
  --> ⊢ … ≤ ∫ (x : ℝ) in 0..o, u * rexp (-a * x ^ 2) + v * rexp (-b * x ^ 2)
  exact intervalIntegral.integral_mono ho.le (Continuous.intervalIntegrable (by fun_prop) _ _) (Continuous.intervalIntegrable (by fun_prop) _ _)
    fun x => le_trans (le_of_eq (by dsimp only [smul_eq_mul]; ring_nf)) (convexOn_exp.2 (Set.mem_univ (-a * x ^ 2)) (Set.mem_univ (-b * x ^ 2)) hu hv h)

lemma lr_tail {o s : ℝ} (ho : 0 < o) (hs : 0 < s) : 0 ≤ 1 / √s - lr o s ∧ 1 / √s - lr o s ≤ exp (-(o ^ 2) * s) * (1 / √s) := by
  have i := integrable_exp_neg_mul_sq hs
  --> i : Integrable (fun x => rexp (-s * x ^ 2)) volume
  have e : 1 / √s = 2 / √π * ∫ t in Set.Ioi 0, exp (-s * t ^ 2) := by
    rw [integral_gaussian_Ioi, sqrt_div pi_nonneg]; /-> ⊢ 1 / √s = 2 / √π * (√π / √s / 2) -/ field_simp
  rw [e, lr, ← mul_sub, ← intervalIntegral.integral_Ioi_sub_Ioi i.integrableOn ho.le, sub_sub_cancel, mul_left_comm]
  --> ⊢ 0 ≤ 2 / √π * ∫ (x : ℝ) in Set.Ioi o, rexp (-s * x ^ 2) ∂volume ∧ 2 / √π * ∫ (x : ℝ) in Set.Ioi o, rexp (-s * x ^ 2) ∂volume ≤ 2 / √π * (rexp (-o ^ 2 * s) * ∫ (t : ℝ) in Set.Ioi 0, rexp (-s * t ^ 2))
  refine ⟨by positivity, mul_le_mul_of_nonneg_left ?_ (by positivity)⟩
  --> ⊢ … ≤ rexp (-o ^ 2 * s) * …
  rw [← integral_const_mul, ← (measurePreserving_add_right volume o).setIntegral_preimage_emb (measurableEmbedding_addRight o), Set.preimage_add_const_Ioi, sub_self]
  --> ⊢ ∫ (x : ℝ) in Set.Ioi 0, rexp (-s * (x + o) ^ 2) ≤ ∫ (a : ℝ) in Set.Ioi 0, rexp (-o ^ 2 * s) * rexp (-s * a ^ 2)
  refine setIntegral_mono_on (i.comp_add_right o).integrableOn (i.const_mul _).integrableOn measurableSet_Ioi fun t (ht : 0 < t) => ?_
  --> t : ℝ;  ht : 0 < t  ⊢ rexp (-s * (t + o) ^ 2) ≤ rexp (-o ^ 2 * s) * rexp (-s * t ^ 2)
  rw [← exp_add]; gcongr 1; /-> ⊢ -s * (t + o) ^ 2 ≤ -o ^ 2 * s + -s * t ^ 2 -/ nlinarith [mul_pos hs (mul_pos ht ho)]

lemma sector (A B : Space) : ∃ θ : Space → ℝ, (∀ y, 0 ≤ θ y ∧ θ y ≤ π ∧ inner ℝ (y - A) (B - A) = ‖y - A‖ * ‖A - B‖ * cos (θ y)) ∧
    ∀ r0 r1 t0 t1 : ℝ, 0 ≤ r0 → r0 ≤ r1 → t0 ≤ t1 →
      IL ({y | ‖y - A‖ ∈ Set.Icc r0 r1 ∧ θ y ∈ Set.Icc t0 t1}.indicator 1) ((r1 ^ 2 - r0 ^ 2) * (t1 - t0)) := by
  obtain ⟨e, he⟩ : ∃ e : Space ≃ₗᵢ[ℝ] ℂ, e (B - A) = ‖A - B‖ :=
    ⟨Complex.orthonormalBasisOneI.repr.symm.trans (ℝ ∙ (Complex.orthonormalBasisOneI.repr.symm (B - A) - (‖A - B‖ : ℂ)))ᗮ.reflection,
      Submodule.reflection_sub (by rw [LinearIsometryEquiv.norm_map]; /-> ⊢ ‖B - A‖ = ‖↑‖A - B‖‖ -/ simp [norm_sub_rev])⟩
  refine ⟨fun y => |(e (y - A)).arg|, fun y => ⟨abs_nonneg _, Complex.abs_arg_le_pi _, ?_⟩, fun r0 r1 t0 t1 h0 h1 h2 => ?_⟩
  --> y : Space  ⊢ inner ℝ (y - A) (B - A) = ‖y - A‖ * ‖A - B‖ * cos ((fun y => |(e (y - A)).arg|) y)
  · rw [← e.inner_map_map, he, ← e.norm_map (y - A), cos_abs, mul_right_comm, Complex.norm_mul_cos_arg]; /-> ⊢ inner ℝ (e (y - A)) ↑‖A - B‖ = (e (y - A)).re * ‖A - B‖ -/ simp [mul_comm]
  --> r0 r1 t0 t1 : ℝ;  h0 : 0 ≤ r0;  h1 : r0 ≤ r1;  h2 : t0 ≤ t1
  --> ⊢ IL ({y | ‖y - A‖ ∈ Set.Icc r0 r1 ∧ (fun y => |(e (y - A)).arg|) y ∈ Set.Icc t0 t1}.indicator 1) ((r1 ^ 2 - r0 ^ 2) * (t1 - t0))
  let T : Set ℂ := {z | ‖z‖ ∈ Set.Icc r0 r1 ∧ |z.arg| ∈ Set.Icc t0 t1}
  have mT : MeasurableSet T := (measurable_norm measurableSet_Icc).inter (Complex.measurable_arg.abs measurableSet_Icc)
  have mp := e.measurePreserving.comp (measurePreserving_sub_right volume A)
  --> mp : MeasurePreserving (⇑e ∘ fun x => x - A) volume volume
  have eq : {y | ‖y - A‖ ∈ Set.Icc r0 r1 ∧ |(e (y - A)).arg| ∈ Set.Icc t0 t1} = (e ∘ fun y => y - A) ⁻¹' T := by
    simp only [T, Set.preimage_setOf_eq, Function.comp, e.norm_map]
  have p1 : 0 ≤ r1 ^ 2 - r0 ^ 2 := by nlinarith
  have p2 := sub_nonneg.2 h2
  --> p2 : 0 ≤ t1 - t0
  have v : volume T ≤ ENNReal.ofReal ((r1 ^ 2 - r0 ^ 2) * (t1 - t0)) := by
    let U := Set.Icc t0 t1 ∪ Set.Icc (-t1) (-t0)
    have mU : MeasurableSet U := measurableSet_Icc.union measurableSet_Icc
    rw [← lintegral_indicator_one mT, ← Complex.lintegral_comp_polarCoord_symm]
    --> ⊢ ∫⁻ (p : ℝ × ℝ) in polarCoord.target, ENNReal.ofReal p.1 • T.indicator 1 (↑Complex.polarCoord.symm p) ≤ …
    refine (setLIntegral_mono' (g := fun p : ℝ × ℝ => (Set.Icc r0 r1).indicator ENNReal.ofReal p.1 * U.indicator 1 p.2)
      polarCoord.open_target.measurableSet fun p hp => ?_).trans ((setLIntegral_le_lintegral _ _).trans ?_)
    --> p : ℝ × ℝ;  hp : p ∈ polarCoord.target
    --> ⊢ … ≤ (Set.Icc r0 r1).indicator ENNReal.ofReal p.1 * U.indicator 1 p.2
    · by_cases h : Complex.polarCoord.symm p ∈ T; swap; rw [Set.indicator_of_notMem h]; /-> h : ↑Complex.polarCoord.symm p ∉ T  ⊢ ENNReal.ofReal p.1 • 0 ≤ (Set.Icc r0 r1).indicator ENNReal.ofReal p.1 * U.indicator 1 p.2 -/ simp
      --> h : ↑Complex.polarCoord.symm p ∈ T
      have k := Complex.polarCoord.right_inv hp
      --> k : ↑Complex.polarCoord (↑Complex.polarCoord.symm p) = p
      rw [Complex.polarCoord_apply, Prod.ext_iff] at k; dsimp only at k
      --> k : ‖↑Complex.polarCoord.symm p‖ = p.1 ∧ (↑Complex.polarCoord.symm p).arg = p.2
      rw [Set.indicator_of_mem h]
      --> ⊢ ENNReal.ofReal p.1 • 1 (↑Complex.polarCoord.symm p) ≤ …
      simp only [T, Set.mem_setOf, k] at h
      --> h : p.1 ∈ Set.Icc r0 r1 ∧ |p.2| ∈ Set.Icc t0 t1
      rw [Set.indicator_of_mem h.1, Set.indicator_of_mem (by simp only [U]; grind)]; /-> ⊢ ENNReal.ofReal p.1 • 1 (↑Complex.polarCoord.symm p) ≤ ENNReal.ofReal p.1 * 1 p.2 -/ simp
    --> ⊢ ∫⁻ (x : ℝ × ℝ), (Set.Icc r0 r1).indicator ENNReal.ofReal x.1 * U.indicator 1 x.2 ∂volume ≤ …
    rw [Measure.volume_eq_prod, lintegral_prod_mul (ENNReal.measurable_ofReal.indicator measurableSet_Icc).aemeasurable (measurable_one.indicator mU).aemeasurable,
      lintegral_indicator_one mU, lintegral_indicator measurableSet_Icc,
      ← ofReal_integral_eq_lintegral_ofReal (f := fun x : ℝ => x) continuous_id.integrableOn_Icc ((ae_restrict_mem measurableSet_Icc).mono fun x hx => h0.trans hx.1),
      integral_Icc_eq_integral_Ioc, ← intervalIntegral.integral_of_le h1, integral_id]
    --> ⊢ ENNReal.ofReal ((r1 ^ 2 - r0 ^ 2) / 2) * volume U ≤ ENNReal.ofReal ((r1 ^ 2 - r0 ^ 2) * (t1 - t0))
    grw [measure_union_le]
    --> ⊢ … * (volume (Set.Icc t0 t1) + volume (Set.Icc (-t1) (-t0))) ≤ …
    rw [volume_Icc, volume_Icc, ← ENNReal.ofReal_add p2 (by linarith), ← ENNReal.ofReal_mul (by positivity)]
    --> ⊢ ENNReal.ofReal ((r1 ^ 2 - r0 ^ 2) / 2 * (t1 - t0 + (-t0 - -t1))) ≤ …
    exact ENNReal.ofReal_le_ofReal (le_of_eq (by ring))
  rw [← mp.measure_preimage mT.nullMeasurableSet] at v
  --> v : volume ((⇑e ∘ fun x => x - A) ⁻¹' T) ≤ ENNReal.ofReal ((r1 ^ 2 - r0 ^ 2) * (t1 - t0))
  rw [eq]
  --> ⊢ IL (((⇑e ∘ fun y => y - A) ⁻¹' T).indicator 1) ((r1 ^ 2 - r0 ^ 2) * (t1 - t0))
  exact ⟨(integrable_indicator_iff (mp.measurable mT)).2 (integrableOn_const (ne_top_of_le_ne_top ENNReal.ofReal_ne_top v)),
    (integral_indicator_one (mp.measurable mT)).trans_le (ENNReal.toReal_le_of_le_ofReal (by positivity) v)⟩

-- Left out here: 28 repetitive declarations (f0, f1, f2, …, f27).
end DL
namespace DL
open Finset Numerics

lemma between {a b s : ℝ} (h1 : a ≤ s) (h2 : s ≤ b) : ∃ u v, 0 ≤ u ∧ 0 ≤ v ∧ u + v = 1 ∧ u * a + v * b = s := Icc_subset_segment ⟨h1, h2⟩

lemma locate (x : ℕ → ℝ) {s : ℝ} (h : x 0 ≤ s) (n : ℕ) : ∃ i, i ≤ n ∧ x i ≤ s ∧ (i < n → s < x (i + 1)) := by
  induction n with
  --> ⊢ ∃ i ≤ 0, x i ≤ s ∧ (i < 0 → s < x (i + 1))
  | zero => exact ⟨0, by simpa⟩
  | succ n ih =>
    --> ih : ∃ i ≤ n, x i ≤ s ∧ (i < n → s < x (i + 1))  ⊢ ∃ i ≤ n + 1, x i ≤ s ∧ (i < n + 1 → s < x (i + 1))
    by_cases k : x (n + 1) ≤ s
    --> k : x (n + 1) ≤ s
    · exact ⟨n + 1, by simpa⟩
    --> k : ¬x (n + 1) ≤ s
    · obtain ⟨i, hi⟩ := ih; /-> i : ℕ;  hi : i ≤ n ∧ x i ≤ s ∧ (i < n → s < x (i + 1)) -/ exact ⟨i, by grind⟩

lemma bisect {go : ℝ → ℝ → ℕ → ℕ} {ok : ℝ → ℝ → Prop} [∀ a b, Decidable (ok a b)]
    (e : ∀ a b n, go a b n = if n = 0 then 0 else if ok a b then 1 else if go a ((a + b) / 2) (n - 1) ≠ 1 then 0 else go ((a + b) / 2) b (n - 1))
    {a b s : ℝ} {n} (h : go a b n = 1) (h1 : a ≤ s) (h2 : s ≤ b) : ∃ c d, a ≤ c ∧ c ≤ s ∧ s ≤ d ∧ ok c d := by
  induction n generalizing a b with
  --> h : go a b 0 = 1
  | zero => rw [e] at h; /-> h : (if 0 = 0 then 0 else if ok a b then 1 else if go a ((a + b) / 2) (0 - 1) ≠ 1 then 0 else go ((a + b) / 2) b (0 - 1)) = 1 -/ simp at h
  | succ n ih =>
    --> ih : ∀ {a b : ℝ}, go a b n = 1 → a ≤ s → s ≤ b → ∃ c d, a ≤ c ∧ c ≤ s ∧ s ≤ d ∧ ok c d
    --> h : go a b (n + 1) = 1
    rw [e, if_neg n.succ_ne_zero, n.add_sub_cancel] at h
    --> h : (if ok a b then 1 else if go a ((a + b) / 2) n ≠ 1 then 0 else go ((a + b) / 2) b n) = 1
    split_ifs at h with k l
    --> k : ok a b;  h : 1 = 1
    · exact ⟨a, b, le_rfl, h1, h2, k⟩
    --> k : ¬ok a b;  l : ¬go a ((a + b) / 2) n ≠ 1;  h : go ((a + b) / 2) b n = 1
    rcases le_total s ((a + b) / 2) with m | m
    --> m : s ≤ (a + b) / 2
    · exact ih (not_not.1 l) h1 m
    --> m : (a + b) / 2 ≤ s
    · obtain ⟨c, d, x, y⟩ := ih h m h2; /-> c d : ℝ;  x : (a + b) / 2 ≤ c;  y : c ≤ s ∧ s ≤ d ∧ ok c d -/ exact ⟨c, d, by linarith, y⟩

lemma psd_near {n : ℕ} {A B E M : ℕ → ℕ → ℝ} {s : ℕ → ℝ} (hs : ∀ p < n, 0 < s p) {u v : ℝ} (hu : 0 ≤ u) (hv : 0 ≤ v)
    (hA : psd n fun p q => A p q - if p = q then ∑ k ∈ range n, E p k * (s p / s k) else 0)
    (hB : psd n fun p q => B p q - if p = q then ∑ k ∈ range n, E p k * (s p / s k) else 0)
    (hE : ∀ p < n, ∀ q < n, E p q = E q p) (h : ∀ p < n, ∀ q < n, |M p q - (u * A p q + v * B p q)| ≤ (u + v) * E p q) : psd n M := by
  intro x
  have a := hA x; have b := hB x
  simp +contextual only [mul_sub, sub_mul, sum_sub_distrib, mul_ite, ite_mul, mul_zero, zero_mul, sum_ite_eq, if_true, mul_sum, sum_mul] at a b
  have k : ∑ p ∈ range n, ∑ q ∈ range n, (u * (x p * A p q * x q) + v * (x p * B p q * x q)) ≤
      ∑ p ∈ range n, ∑ q ∈ range n, (x p * M p q * x q + (u + v) / 2 * (x p * (E p q * (s p / s q)) * x p) + (u + v) / 2 * (x q * (E q p * (s q / s p)) * x q)) := by
    refine sum_le_sum fun p hp => sum_le_sum fun q hq => ?_
    --> p : ℕ;  hp : p ∈ range n;  q : ℕ;  hq : q ∈ range n
    --> ⊢ u * (x p * A p q * x q) + v * (x p * B p q * x q) ≤ … + …
    rw [mem_range] at hp hq
    --> hp : p < n;  hq : q < n
    obtain ⟨l, r⟩ := abs_le.1 (h p hp q hq)
    --> l : -((u + v) * E p q) ≤ M p q - (u * A p q + v * B p q)
    --> r : M p q - (u * A p q + v * B p q) ≤ (u + v) * E p q
    rw [← hE p hp q hq]
    --> ⊢ … ≤ … + (u + v) / 2 * (x q * (E p q * (s q / s p)) * x q)
    have := hs p hp; have := hs q hq
    --> this✝ : 0 < s p;  this : 0 < s q
    field_simp
    --> ⊢ x p * x q * (u * A p q + v * B p q) * 2 * s p * s q ≤ x p * s p * (x q * M p q * 2 * s q + x p * (u + v) * E p q * s p) + x q ^ 2 * (u + v) * E p q * s q ^ 2
    linarith [mul_le_mul_of_nonneg_left l (sq_nonneg (x p * s p + x q * s q)), mul_le_mul_of_nonneg_left r (sq_nonneg (x p * s p - x q * s q))]
  simp only [sum_add_distrib, ← mul_sum] at k
  --> k : u * ∑ i ∈ range n, ∑ i_1 ∈ range n, x i * A i i_1 * x i_1 + v * ∑ i ∈ range n, ∑ i_1 ∈ range n, x i * B i i_1 * x i_1 ≤ ∑ x_1 ∈ range n, ∑ x_2 ∈ range n, x x_1 * M x_1 x_2 * x x_2 + (u + v) / 2 * ∑ i ∈ range n, ∑ i_1 ∈ range n, x i * (E i i_1 * (s i / s i_1)) * x i + (u + v) / 2 * ∑ i ∈ range n, ∑ i_1 ∈ range n, x i_1 * (E i_1 i * (s i_1 / s i)) * x i_1
  rw [sum_comm (f := fun p q => x q * (E q p * (s q / s p)) * x q)] at k
  --> k : … ≤ … + (u + v) / 2 * ∑ y ∈ range n, ∑ x_1 ∈ range n, x y * (E y x_1 * (s y / s x_1)) * x y
  linarith [mul_nonneg hu a, mul_nonneg hv b]

lemma cert (h : Facts) : Nonempty (Cert (bb ^ 2 / 3)) := by
  obtain ⟨n0, s0, y0, y1, w0, hs⟩ := f3 h
  --> n0 : 0 < nl;  s0 : ls 0 = 0;  y0 : ly 0 ≤ 0;  y1 : 1 < ly ny;  w0 : ∀ k < nl + 1, 0 < lw k
  --> hs : ∀ k < nl, -1 < ls k ∧ ∀ l < nl, lb k l = lb l k
  refine ⟨nl, (ls ·), (lb · ·), (lg · · ·), ⟨0, n0⟩, fun k => (hs k k.2).1, s0, fun k l => (hs k k.2).2 l l.2, fun τ hτ => ?_, fun y h0 h1 z => ?_⟩
  --> τ : Fin nl → Fin nl → Fin nl → ℝ;  hτ : ∀ (k m l : Fin nl), τ k m l = τ m l k
  --> ⊢ ∑ k, ∑ m, ∑ l, lg ↑k ↑m ↑l * τ k m l = ∑ k, ∑ l, lb ↑k ↑l * (ls ↑k * τ k k l) - bb ^ 2 / 3 * τ ⟨0, n0⟩ ⟨0, n0⟩ ⟨0, n0⟩
  · have e : ∑ k : Fin nl, ∑ m : Fin nl, ∑ l : Fin nl, la m l k * τ k m l = ∑ k : Fin nl, ∑ m : Fin nl, ∑ l : Fin nl, la k m l * τ k m l := by
      rw [sum_comm]; refine sum_congr rfl fun m _ => ?_
      --> m : Fin nl;  x✝ : m ∈ univ  ⊢ ∑ x, ∑ l, la ↑m ↑l ↑x * τ x m l = ∑ m_1, ∑ l, la ↑m ↑m_1 ↑l * τ m m_1 l
      rw [sum_comm]; /-> ⊢ ∑ y, ∑ x, la ↑m ↑y ↑x * τ x m y = ∑ m_1, ∑ l, la ↑m ↑m_1 ↑l * τ m m_1 l -/ exact sum_congr rfl fun l _ => sum_congr rfl fun k _ => by rw [hτ]
    have z (k : Fin nl) : k.val = 0 ↔ k = ⟨0, n0⟩ := by simp [Fin.ext_iff]
    simp only [lg, add_mul, sub_mul, sum_add_distrib, sum_sub_distrib, e, z, Fin.val_inj]
    --> ⊢ ∑ x, ∑ x_1, ∑ x_2, la ↑x ↑x_1 ↑x_2 * τ x x_1 x_2 - ∑ k, ∑ m, ∑ l, la ↑k ↑m ↑l * τ k m l + ∑ x, ∑ x_1, ∑ x_2, (if x_1 = x then lb ↑x ↑x_2 * ls ↑x else 0) * τ x x_1 x_2 - ∑ x, ∑ x_1, ∑ x_2, (if x = ⟨0, n0⟩ ∧ x_1 = ⟨0, n0⟩ ∧ x_2 = ⟨0, n0⟩ then bb ^ 2 / 3 else 0) * τ x x_1 x_2 = …
    simp [ite_and, mul_assoc]
  --> y : ℝ;  h0 : 0 ≤ y;  h1 : y ≤ 1;  z : Fin nl → ℝ
  --> ⊢ (∑ k, (∑ l, lb ↑k ↑l * (1 + ls ↑l * y)⁻¹) * z k) ^ 2 ≤ ∑ k, ∑ m, ∑ l, lg ↑k ↑m ↑l * ((1 + ls ↑l * y)⁻¹ * (z k * z m))
  obtain ⟨i, i1, i2, i3⟩ := locate ly (y0.trans h0) ny
  --> i : ℕ;  i1 : i ≤ ny;  i2 : ly i ≤ y;  i3 : i < ny → y < ly (i + 1)
  have i0 : i < ny := i1.lt_of_ne (by rintro rfl; /-> i1 : ny ≤ ny;  i2 : ly ny ≤ y;  i3 : ny < ny → y < ly (ny + 1)  ⊢ False -/ linarith)
  obtain ⟨u, v, hu, hv, uv, hy⟩ := between i2 (i3 i0).le
  --> u v : ℝ;  hu : 0 ≤ u;  hv : 0 ≤ v;  uv : u + v = 1;  hy : u * ly i + v * ly (i + 1) = y
  obtain ⟨ps, P⟩ := f4 h i i0
  --> ps : ∀ l < nl, 0 < 1 + ls l * ly i ∧ 0 < 1 + ls l * ly (i + 1)
  --> P : ∀ e < 2, psd (nl + 1) fun k m => lmat (ly i) (ly (i + 1)) (ly (i + e)) k m
  have : psd (nl + 1) fun k m => ∑ l ∈ range nl, lh k m l * res l y := by
    have e (k) (f : ℕ → ℝ) : ∑ l ∈ range nl, lsum k l * f l = ∑ n ∈ range (nl + 1), (∑ l ∈ range nl, max |lh k n l| |lh n k l| * f l) * (lw k / lw n) := by
      simp only [lsum, sum_mul, mul_right_comm _ (lw k / _)]; /-> ⊢ ∑ l ∈ range nl, ∑ x ∈ range (nl + 1), max |lh k x l| |lh x k l| * f l * (lw k / lw x) = ∑ x ∈ range (nl + 1), ∑ i ∈ range nl, max |lh k x i| |lh x k i| * f i * (lw k / lw x) -/ exact sum_comm
    simp only [lmat, e] at P
    --> P : ∀ e < 2, psd (nl + 1) fun k m => ∑ l ∈ range nl, lh k m l * res l (ly (i + e)) - if k = m then ∑ n ∈ range (nl + 1), (∑ l ∈ range nl, max |lh k n l| |lh n k l| * (res l (ly i) + res l (ly (i + 1)) - 2 * res l ((ly i + ly (i + 1)) / 2))) * (lw k / lw n) else 0
    refine psd_near w0 hu hv (P 0 two_pos) (P 1 one_lt_two) (fun p _ q _ => by simp only [max_comm]) fun p _ q _ => ?_
    --> p : ℕ;  x✝¹ : p < nl + 1;  q : ℕ;  x✝ : q < nl + 1
    --> ⊢ |∑ l ∈ range nl, lh p q l * res l y - (u * ∑ l ∈ range nl, lh p q l * res l (ly (i + 0)) + v * ∑ l ∈ range nl, lh p q l * res l (ly (i + 1)))| ≤ (u + v) * ∑ l ∈ range nl, max |lh p q l| |lh q p l| * (res l (ly i) + res l (ly (i + 1)) - 2 * res l ((ly i + ly (i + 1)) / 2))
    simp only [uv, one_mul, mul_sum, ← sum_add_distrib, ← sum_sub_distrib, add_zero]
    --> ⊢ |∑ x ∈ range nl, (lh p q x * res x y - (u * (lh p q x * res x (ly i)) + v * (lh p q x * res x (ly (i + 1)))))| ≤ …
    refine (abs_sum_le_sum_abs _ _).trans (sum_le_sum fun l hl => ?_)
    --> l : ℕ;  hl : l ∈ range nl
    --> ⊢ |lh p q l * res l y - (u * (lh p q l * res l (ly i)) + v * (lh p q l * res l (ly (i + 1))))| ≤ …
    obtain ⟨pa, pb⟩ := ps l (mem_range.1 hl)
    --> pa : 0 < 1 + ls l * ly i;  pb : 0 < 1 + ls l * ly (i + 1)
    have cv := (convexOn_zpow (𝕜 := ℝ) (-1)).2
    --> cv : ∀ ⦃x : ℝ⦄, x ∈ Set.Ioi 0 → ∀ ⦃y : ℝ⦄, y ∈ Set.Ioi 0 → ∀ ⦃a b : ℝ⦄, 0 ≤ a → 0 ≤ b → a + b = 1 → (fun x => x ^ (-1)) (a • x + b • y) ≤ a • (fun x => x ^ (-1)) x + b • (fun x => x ^ (-1)) y
    simp only [zpow_neg_one, smul_eq_mul, Set.mem_Ioi] at cv
    --> cv : ∀ ⦃x : ℝ⦄, 0 < x → ∀ ⦃y : ℝ⦄, 0 < y → ∀ ⦃a b : ℝ⦄, 0 ≤ a → 0 ≤ b → a + b = 1 → (a * x + b * y)⁻¹ ≤ a * x⁻¹ + b * y⁻¹
    have c1 := cv pa pb hu hv uv
    --> c1 : (u * (1 + ls l * ly i) + v * (1 + ls l * ly (i + 1)))⁻¹ ≤ u * (1 + ls l * ly i)⁻¹ + v * (1 + ls l * ly (i + 1))⁻¹
    have c2 := cv pa pb hv hu (by linarith)
    --> c2 : (v * (1 + ls l * ly i) + u * (1 + ls l * ly (i + 1)))⁻¹ ≤ v * (1 + ls l * ly i)⁻¹ + u * (1 + ls l * ly (i + 1))⁻¹
    have c3 := cv (convex_Ioi (0 : ℝ) pa pb hu hv uv) (convex_Ioi (0 : ℝ) pa pb hv hu (by linarith)) one_half_pos.le one_half_pos.le (add_halves 1)
    --> c3 : (1 / 2 * (u • (1 + ls l * ly i) + v • (1 + ls l * ly (i + 1))) + 1 / 2 * (v • (1 + ls l * ly i) + u • (1 + ls l * ly (i + 1))))⁻¹ ≤ 1 / 2 * (u • (1 + ls l * ly i) + v • (1 + ls l * ly (i + 1)))⁻¹ + 1 / 2 * (v • (1 + ls l * ly i) + u • (1 + ls l * ly (i + 1)))⁻¹
    have e1 : 1 + ls l * y = u * (1 + ls l * ly i) + v * (1 + ls l * ly (i + 1)) := by rw [← hy]; /-> ⊢ 1 + ls l * (u * ly i + v * ly (i + 1)) = u * (1 + ls l * ly i) + v * (1 + ls l * ly (i + 1)) -/ linear_combination -uv
    have e2 : 1 + ls l * ((ly i + ly (i + 1)) / 2) = 1 / 2 * (u * (1 + ls l * ly i) + v * (1 + ls l * ly (i + 1))) +
      1 / 2 * (v * (1 + ls l * ly i) + u * (1 + ls l * ly (i + 1))) := by rw [eq_sub_of_add_eq uv]; /-> ⊢ … = 1 / 2 * ((1 - v) * (1 + ls l * ly i) + v * (1 + ls l * ly (i + 1))) + 1 / 2 * (v * (1 + ls l * ly i) + (1 - v) * (1 + ls l * ly (i + 1))) -/ ring
    rw [show ∀ a b c d : ℝ, a * b - (u * (a * c) + v * (a * d)) = a * (b - (u * c + v * d)) by intros; ring, abs_mul]
    --> ⊢ |lh p q l| * |res l y - (u * res l (ly i) + v * res l (ly (i + 1)))| ≤ …
    refine mul_le_mul (le_max_left _ _) ?_ (abs_nonneg _) (by positivity)
    --> ⊢ … ≤ res l (ly i) + res l (ly (i + 1)) - 2 * res l ((ly i + ly (i + 1)) / 2)
    simp only [smul_eq_mul, ← e2] at c3
    --> c3 : (1 + ls l * ((ly i + ly (i + 1)) / 2))⁻¹ ≤ 1 / 2 * (u * (1 + ls l * ly i) + v * (1 + ls l * ly (i + 1)))⁻¹ + 1 / 2 * (v * (1 + ls l * ly i) + u * (1 + ls l * ly (i + 1)))⁻¹
    simp only [res, one_div, e1]
    --> ⊢ |(u * (1 + ls l * ly i) + v * (1 + ls l * ly (i + 1)))⁻¹ - (u * (1 + ls l * ly i)⁻¹ + v * (1 + ls l * ly (i + 1))⁻¹)| ≤ (1 + ls l * ly i)⁻¹ + (1 + ls l * ly (i + 1))⁻¹ - 2 * (1 + ls l * ((ly i + ly (i + 1)) / 2))⁻¹
    rw [abs_of_nonpos (by linarith)]
    --> ⊢ -((u * (1 + ls l * ly i) + v * (1 + ls l * ly (i + 1)))⁻¹ - (u * (1 + ls l * ly i)⁻¹ + v * (1 + ls l * ly (i + 1))⁻¹)) ≤ (1 + ls l * ly i)⁻¹ + (1 + ls l * ly (i + 1))⁻¹ - 2 * (1 + ls l * ((ly i + ly (i + 1)) / 2))⁻¹
    linarith [congrArg (· * (1 + ls l * ly i)⁻¹) uv, congrArg (· * (1 + ls l * ly (i + 1))⁻¹) uv]
  obtain ⟨B, hB⟩ : ∃ B, ∑ k : Fin nl, (∑ l : Fin nl, lb k l * (1 + ls l * y)⁻¹) * z k = B := ⟨_, rfl⟩
  have k := this fun k => if h : k < nl then z ⟨k, h⟩ else -B
  --> k : 0 ≤ ∑ i ∈ range (nl + 1), ∑ j ∈ range (nl + 1), (if h : i < nl then z ⟨i, h⟩ else -B) * (fun k m => ∑ l ∈ range nl, lh k m l * res l y) i j * if h : j < nl then z ⟨j, h⟩ else -B
  have e : ∑ l ∈ range nl, lh nl nl l * res l y = 1 := by norm_num [lh, n0, res, s0]
  simp only [sum_range_succ, e] at k
  simp only [sum_range, lh, Fin.is_lt, lt_irrefl, dite_true, dite_false, if_true, if_false, res, one_div, Fin.eta, sum_add_distrib, mul_assoc (-B), ← mul_sum, ← sum_mul] at k
  --> k : 0 ≤ ∑ x, ∑ x_1, (z x * ∑ x_2, lg ↑x ↑x_1 ↑x_2 * (1 + ls ↑x_2 * y)⁻¹) * z x_1 + (∑ x, z x * ∑ x_1, lb ↑x ↑x_1 * (1 + ls ↑x_1 * y)⁻¹) * -B + (-B * ∑ x, (∑ x_1, lb ↑x ↑x_1 * (1 + ls ↑x_1 * y)⁻¹) * z x + -B * (1 * -B))
  simp only [mul_comm (z _) (Finset.sum _ _), hB] at k
  --> k : 0 ≤ ∑ x, ∑ x_1, (∑ x_2, …) * z x * z x_1 + B * -B + (-B * B + -B * (1 * -B))
  simp only [sum_mul, mul_assoc] at k
  --> k : 0 ≤ ∑ x, ∑ x_1, ∑ x_2, lg ↑x ↑x_1 ↑x_2 * ((1 + ls ↑x_2 * y)⁻¹ * (z x * z x_1)) + B * -B + (-B * B + -B * (1 * -B))
  simp only [hB]; /-> ⊢ B ^ 2 ≤ ∑ k, ∑ m, ∑ l, lg ↑k ↑m ↑l * ((1 + ls ↑l * y)⁻¹ * (z k * z m)) -/ linarith

def G (d f : ℕ) (s : ℝ) : ℝ := ∑ j ∈ range ng, co d f j * Real.exp (-ex d j * s)

@[fun_prop] lemma G_cont (d f) : Continuous (G d f) := by unfold G; /-> ⊢ Continuous fun s => ∑ j ∈ range ng, co d f j * Real.exp (-ex d j * s) -/ fun_prop

lemma al_pos (h : Facts) {j} (hj : j ∈ range ng) : 0 < al j := (f1 h).2.2.2.2.1.trans_le ((f1 h).2.2.2.2.2.2 j (mem_range.1 hj))

lemma lin_eq (d f m x) : lin d f m x = ∑ j ∈ range ng, co d f j * Real.exp (-ex d j * m) * (1 - ex d j * (x - m)) :=
  sum_congr rfl fun j _ => by split_ifs with h; simp [co, h]; /-> h : ¬cf f j = 0  ⊢ co d f j * Real.exp (-ex d j * m) * (1 - ex d j * (x - m)) = co d f j * Real.exp (-ex d j * m) * (1 - ex d j * (x - m)) -/ rfl

lemma lin_aff {u v : ℝ} (uv : u + v = 1) (d f m a b) : lin d f m (u * a + v * b) = u * lin d f m a + v * lin d f m b := by
  simp only [lin_eq, mul_sum, ← sum_add_distrib]; /-> ⊢ ∑ j ∈ range ng, co d f j * Real.exp (-ex d j * m) * (1 - ex d j * (u * a + v * b - m)) = ∑ x ∈ range ng, (u * (co d f x * Real.exp (-ex d x * m) * (1 - ex d x * (a - m))) + v * (co d f x * Real.exp (-ex d x * m) * (1 - ex d x * (b - m)))) -/ exact sum_congr rfl fun j _ => by rw [eq_sub_of_add_eq uv]; /-> j : ℕ;  x✝ : j ∈ range ng  ⊢ co d f j * Real.exp (-ex d j * m) * (1 - ex d j * ((1 - v) * a + v * b - m)) = (1 - v) * (co d f j * Real.exp (-ex d j * m) * (1 - ex d j * (a - m))) + v * (co d f j * Real.exp (-ex d j * m) * (1 - ex d j * (b - m))) -/ ring

lemma taylor (h : Facts) (d f n) {a b s : ℝ} (h1 : a ≤ s) (h2 : s ≤ b) : |G d f s - lin d f ((a + b) / 2) s| ≤ err d f n a b := by
  obtain ⟨m, hm⟩ : ∃ m, (a + b) / 2 = m := ⟨_, rfl⟩
  have hs : |m - s| ≤ (b - a) / 2 := abs_le.2 ⟨by linarith, by linarith⟩
  have e : G d f s - lin d f m s = ∑ k ∈ range n, (∑ j ∈ range ng, co d f j * Real.exp (-ex d j * m) * ex d j ^ (k + 2)) * (m - s) ^ (k + 2) / (k + 2).factorial +
      ∑ j ∈ range ng, co d f j * Real.exp (-ex d j * m) * (Real.exp (ex d j * (m - s)) - ∑ k ∈ range (n + 2), (ex d j * (m - s)) ^ k / k.factorial) := by
    simp only [sum_mul, sum_div]; rw [sum_comm, G, lin_eq, ← sum_sub_distrib, ← sum_add_distrib]
    --> ⊢ ∑ x ∈ range ng, (co d f x * Real.exp (-ex d x * s) - co d f x * Real.exp (-ex d x * m) * (1 - ex d x * (s - m))) = ∑ x ∈ range ng, (∑ x_1 ∈ range n, co d f x * Real.exp (-ex d x * m) * ex d x ^ (x_1 + 2) * (m - s) ^ (x_1 + 2) / ↑(x_1 + 2).factorial + co d f x * Real.exp (-ex d x * m) * (Real.exp (ex d x * (m - s)) - ∑ k ∈ range (n + 2), (ex d x * (m - s)) ^ k / ↑k.factorial))
    refine sum_congr rfl fun j _ => ?_
    --> j : ℕ;  x✝ : j ∈ range ng
    --> ⊢ co d f j * Real.exp (-ex d j * s) - co d f j * Real.exp (-ex d j * m) * (1 - ex d j * (s - m)) = ∑ x ∈ range n, co d f j * Real.exp (-ex d j * m) * ex d j ^ (x + 2) * (m - s) ^ (x + 2) / ↑(x + 2).factorial + co d f j * Real.exp (-ex d j * m) * (Real.exp (ex d j * (m - s)) - ∑ k ∈ range (n + 2), (ex d j * (m - s)) ^ k / ↑k.factorial)
    rw [show -ex d j * s = -ex d j * m + ex d j * (m - s) by ring, Real.exp_add, sum_range_succ', sum_range_succ']
    --> ⊢ co d f j * (Real.exp (-ex d j * m) * Real.exp (ex d j * (m - s))) - … = … + co d f j * Real.exp (-ex d j * m) * (Real.exp (ex d j * (m - s)) - (∑ k ∈ range n, (ex d j * (m - s)) ^ (k + 1 + 1) / ↑(k + 1 + 1).factorial + (ex d j * (m - s)) ^ (0 + 1) / ↑(0 + 1).factorial + (ex d j * (m - s)) ^ 0 / ↑(Nat.factorial 0)))
    simp only [mul_assoc, mul_div_assoc, ← mul_sum, mul_pow, add_assoc, Nat.reduceAdd, zero_add, Nat.factorial_one, Nat.factorial_zero]; /-> ⊢ … - co d f j * (Real.exp (-ex d j * m) * (1 - ex d j * (s - m))) = co d f j * (Real.exp (-ex d j * m) * ∑ i ∈ range n, ex d j ^ (i + 2) * ((m - s) ^ (i + 2) / ↑(i + 2).factorial)) + co d f j * (Real.exp (-ex d j * m) * (Real.exp (ex d j * (m - s)) - (∑ x ∈ range n, ex d j ^ (x + 2) * ((m - s) ^ (x + 2) / ↑(x + 2).factorial) + (ex d j ^ 1 * ((m - s) ^ 1 / ↑1) + ex d j ^ 0 * ((m - s) ^ 0 / ↑1))))) -/ ring
  unfold err; simp only [hm]; rw [e]
  refine (abs_add_le _ _).trans (add_le_add ((abs_sum_le_sum_abs _ _).trans (sum_le_sum fun k _ => ?_)) ((abs_sum_le_sum_abs _ _).trans (sum_le_sum fun j hj => ?_)))
  --> k : ℕ;  x✝ : k ∈ range n
  --> ⊢ |(∑ j ∈ range ng, co d f j * Real.exp (-ex d j * m) * ex d j ^ (k + 2)) * (m - s) ^ (k + 2) / ↑(k + 2).factorial| ≤ |∑ x ∈ range ng, if cf f x = 0 then 0 else (if cf f x = 0 then 0 else co d f x * Real.exp (-ex d x * m)) * ex d x ^ (k + 2)| * ((b - a) / 2) ^ (k + 2) / ↑(k + 2).factorial
  · rw [abs_div, abs_mul, abs_pow, Nat.abs_cast]; gcongr ?_ * ?_ ^ _ / _
    --> ⊢ |∑ j ∈ range ng, …| ≤ …
    exact le_of_eq (congrArg _ (sum_congr rfl fun j _ => by split_ifs with h; simp [co, h]; /-> j : ℕ;  x✝ : j ∈ range ng;  h : ¬cf f j = 0  ⊢ co d f j * Real.exp (-ex d j * m) * ex d j ^ (k + 2) = co d f j * Real.exp (-ex d j * m) * ex d j ^ (k + 2) -/ rfl))
  --> j : ℕ;  hj : j ∈ range ng
  --> ⊢ |co d f j * Real.exp (-ex d j * m) * (Real.exp (ex d j * (m - s)) - ∑ k ∈ range (n + 2), (ex d j * (m - s)) ^ k / ↑k.factorial)| ≤ if cf f j = 0 then 0 else |co d f j| * Real.exp (-ex d j * a) * (ex d j * ((b - a) / 2)) ^ (n + 2)
  split_ifs with z; /-> z : cf f j = 0  ⊢ |co d f j * Real.exp (-ex d j * m) * (Real.exp (ex d j * (m - s)) - ∑ k ∈ range (n + 2), (ex d j * (m - s)) ^ k / ↑k.factorial)| ≤ 0 -/ simp [co, z]
  --> z : ¬cf f j = 0
  --> ⊢ |co d f j * Real.exp (-ex d j * m) * (Real.exp (ex d j * (m - s)) - ∑ k ∈ range (n + 2), (ex d j * (m - s)) ^ k / ↑k.factorial)| ≤ |co d f j| * Real.exp (-ex d j * a) * (ex d j * ((b - a) / 2)) ^ (n + 2)
  have e0 : 0 < ex d j := by have := al_pos h hj; unfold ex; /-> this : 0 < al j  ⊢ 0 < if d = 0 then al j else 1 / (4 * al j) -/ positivity
  have r := Complex.norm_exp_sub_sum_le_norm_mul_exp (ex d j * (m - s) : ℝ) (n + 2)
  --> r : ‖Complex.exp ↑(ex d j * (m - s)) - ∑ m_1 ∈ range (n + 2), ↑(ex d j * (m - s)) ^ m_1 / ↑m_1.factorial‖ ≤ ‖↑(ex d j * (m - s))‖ ^ (n + 2) * Real.exp ‖↑(ex d j * (m - s))‖
  norm_cast at r
  --> r : ‖Real.exp (ex d j * (m - s)) - ∑ i ∈ range (n + 2), (ex d j * (m - s)) ^ i / ↑i.factorial‖ ≤ ‖ex d j * (m - s)‖ ^ (n + 2) * Real.exp ‖ex d j * (m - s)‖
  simp only [Real.norm_eq_abs, abs_mul, abs_of_pos e0] at r
  --> r : |…| ≤ (ex d j * |m - s|) ^ (n + 2) * Real.exp (ex d j * |m - s|)
  have := (abs_nonneg _).trans hs
  --> this : 0 ≤ (b - a) / 2
  rw [abs_mul, abs_mul, Real.abs_exp]; grw [r.trans (by gcongr : _ ≤ (ex d j * ((b - a) / 2)) ^ (n + 2) * Real.exp (ex d j * ((b - a) / 2)))]
  --> ⊢ |co d f j| * Real.exp (-ex d j * m) * ((ex d j * ((b - a) / 2)) ^ (n + 2) * Real.exp (ex d j * ((b - a) / 2))) ≤ …
  rw [show -ex d j * a = -ex d j * m + ex d j * ((b - a) / 2) by rw [← hm]; ring, Real.exp_add]; /-> ⊢ … ≤ |co d f j| * (Real.exp (-ex d j * m) * Real.exp (ex d j * ((b - a) / 2))) * (ex d j * ((b - a) / 2)) ^ (n + 2) -/ linarith

lemma model (h : Facts) (d f n) {a b s u v : ℝ} (h1 : a ≤ s) (h2 : s ≤ b) (uv : u + v = 1) (e : u * a + v * b = s) :
    |G d f s - (u * lin d f ((a + b) / 2) a + v * lin d f ((a + b) / 2) b)| ≤ err d f n a b := by
  rw [← lin_aff uv, e]; /-> ⊢ |G d f s - lin d f ((a + b) / 2) s| ≤ err d f n a b -/ exact taylor h d f n h1 h2

lemma mix {u v a b c : ℝ} (hu : 0 ≤ u) (hv : 0 ≤ v) (uv : u + v = 1) (h : c ≤ min a b) : c ≤ u * a + v * b :=
  h.trans (Convex.min_le_combo a b hu hv uv)

lemma G_mem (h : Facts) (f) {a b s : ℝ} (h1 : a ≤ s) (h2 : s ≤ b) : glo f a b ≤ G 0 f s ∧ G 0 f s ≤ ghi f a b := by
  obtain ⟨u, v, hu, hv, uv, e⟩ := between h1 h2
  --> u v : ℝ;  hu : 0 ≤ u;  hv : 0 ≤ v;  uv : u + v = 1;  e : u * a + v * b = s
  obtain ⟨l, r⟩ := abs_le.1 (model h 0 f 2 h1 h2 uv e)
  --> l : -err 0 f 2 a b ≤ G 0 f s - (u * lin 0 f ((a + b) / 2) a + v * lin 0 f ((a + b) / 2) b)
  --> r : G 0 f s - (u * lin 0 f ((a + b) / 2) a + v * lin 0 f ((a + b) / 2) b) ≤ err 0 f 2 a b
  have x := Convex.min_le_combo (lin 0 f ((a + b) / 2) a) (lin 0 f ((a + b) / 2) b) hu hv uv
  --> x : min (lin 0 f ((a + b) / 2) a) (lin 0 f ((a + b) / 2) b) ≤ u • lin 0 f ((a + b) / 2) a + v • lin 0 f ((a + b) / 2) b
  have y := Convex.combo_le_max (lin 0 f ((a + b) / 2) a) (lin 0 f ((a + b) / 2) b) hu hv uv
  --> y : u • lin 0 f ((a + b) / 2) a + v • lin 0 f ((a + b) / 2) b ≤ max (lin 0 f ((a + b) / 2) a) (lin 0 f ((a + b) / 2) b)
  simp only [smul_eq_mul] at x y
  --> x : … ≤ u * lin 0 f ((a + b) / 2) a + v * lin 0 f ((a + b) / 2) b
  --> y : u * lin 0 f ((a + b) / 2) a + v * lin 0 f ((a + b) / 2) b ≤ …
  unfold glo ghi; /-> ⊢ min (lin 0 f ((a + b) / 2) a) (lin 0 f ((a + b) / 2) b) - err 0 f 2 a b ≤ G 0 f s ∧ G 0 f s ≤ max (lin 0 f ((a + b) / 2) a) (lin 0 f ((a + b) / 2) b) + err 0 f 2 a b -/ constructor <;> linarith

lemma smooth_eq (s) : smooth s = lr om s := by
  have := intervalIntegral.mul_integral_comp_mul_left (f := fun t => Real.exp (-s * t ^ 2)) (a := 0) (b := 1) (c := om)
  --> this : om * ∫ (x : ℝ) in 0..1, Real.exp (-s * (om * x) ^ 2) = ∫ (x : ℝ) in om * 0..om * 1, Real.exp (-s * x ^ 2)
  rw [mul_zero, mul_one] at this
  --> this : om * ∫ (x : ℝ) in 0..1, Real.exp (-s * (om * x) ^ 2) = ∫ (x : ℝ) in 0..om, Real.exp (-s * x ^ 2)
  rw [lr, ← this, smooth, c0, boys, mul_assoc]; congr 3; ext t; /-> t : ℝ  ⊢ t ^ (2 * 0) * Real.exp (-(om ^ 2 * s) * t ^ 2) = Real.exp (-s * (om * t) ^ 2) -/ ring_nf

/-- The short-range part of the Coulomb potential. -/
def sr (s : ℝ) : ℝ := 1 / √s - lr om s

lemma om_pos (h : Facts) : 0 < om := (f0 h).2.2.2.2.1

lemma scale {x y e : ℝ} (h : |x - y| ≤ e) (w : ℝ) : w * y - |w| * e ≤ w * x := by
  have := mul_le_mul_of_nonneg_left h (abs_nonneg w); rw [← abs_mul] at this; /-> this : |w * (x - y)| ≤ |w| * e -/ linarith [(abs_le.1 this).1]

lemma pos_ok (h : Facts) {f u g v i w k c a b n s} (H : Numerics.pos f u g v i w k c a b n = 1) (h1 : a ≤ s) (h2 : s ≤ b)
    (hk : (0 < k → 0 ≤ a ∧ 0 < s) ∧ (k < 0 → 0 < a)) : 0 ≤ u * G 0 f s + v * G 0 g s + w * G 0 i s + k * sr s + c := by
  obtain ⟨p, q, h0, h1, h2, ok⟩ := bisect (go := Numerics.pos f u g v i w k c) (fun a b n => Numerics.pos.eq_def ..) H h1 h2
  --> p q : ℝ;  h0 : a ≤ p;  h1 : p ≤ s;  h2 : s ≤ q
  --> ok : |u| * err 0 f 6 p q + |v| * err 0 g 6 p q + |w| * err 0 i 6 p q - c ≤ min (u * lin 0 f ((p + q) / 2) p + v * lin 0 g ((p + q) / 2) p + w * lin 0 i ((p + q) / 2) p + coul k ((p + q) / 2) p q) (u * lin 0 f ((p + q) / 2) q + v * lin 0 g ((p + q) / 2) q + w * lin 0 i ((p + q) / 2) q + coul k ((p + q) / 2) q p)
  obtain ⟨x, y, hx, hy, xy, e⟩ := between h1 h2
  --> x y : ℝ;  hx : 0 ≤ x;  hy : 0 ≤ y;  xy : x + y = 1;  e : x * p + y * q = s
  have C : x * coul k ((p + q) / 2) p q + y * coul k ((p + q) / 2) q p ≤ k * sr s := by
    unfold coul; split_ifs with k0 k1; /-> k0 : k = 0  ⊢ x * 0 + y * 0 ≤ k * sr s -/ simp [k0]
    --> k0 : ¬k = 0;  k1 : 0 < k
    --> ⊢ x * (k * ((3 - p / ((p + q) / 2)) / (2 * √((p + q) / 2)) - smooth p)) + y * (k * ((3 - q / ((p + q) / 2)) / (2 * √((p + q) / 2)) - smooth q)) ≤ k * sr s
    all_goals simp only [smooth_eq, mul_left_comm _ k, ← mul_add, sr]
    --> ⊢ k * (x * (… - lr om p) + y * (… - lr om q)) ≤ k * (1 / √s - lr om s)
    · obtain ⟨a0, s0⟩ := hk.1 k1
      --> a0 : 0 ≤ a;  s0 : 0 < s
      refine mul_le_mul_of_nonneg_left ?_ k1.le
      --> ⊢ … + … ≤ 1 / √s - lr om s
      have c := lr_conv (a := p) (b := q) (om_pos h) hx hy xy
      --> H : pos f u g v i w k c✝ a b n = 1
      --> ok : |u| * err 0 f 6 p q + |v| * err 0 g 6 p q + |w| * err 0 i 6 p q - c✝ ≤ min (u * lin 0 f ((p + q) / 2) p + v * lin 0 g ((p + q) / 2) p + w * lin 0 i ((p + q) / 2) p + coul k ((p + q) / 2) p q) (u * lin 0 f ((p + q) / 2) q + v * lin 0 g ((p + q) / 2) q + w * lin 0 i ((p + q) / 2) q + coul k ((p + q) / 2) q p)
      --> c : lr om (x * p + y * q) ≤ x * lr om p + y * lr om q
      have m0 : 0 < (p + q) / 2 := by linarith
      generalize (p + q) / 2 = m at m0 ⊢
      --> m : ℝ;  m0 : 0 < m
      --> ⊢ x * ((3 - p / m) / (2 * √m) - lr om p) + y * ((3 - q / m) / (2 * √m) - lr om q) ≤ 1 / √s - lr om s
      have t (a b : ℝ) (ha : 0 < a) (hb : 0 < b) : (3 - a ^ 2 / b ^ 2) / (2 * b) ≤ 1 / a := by
        field_simp; /-> ⊢ a * (3 * b ^ 2 - a ^ 2) ≤ b ^ 3 * 2 -/ nlinarith [mul_nonneg (sq_nonneg (a - b)) (by positivity : 0 ≤ a + 2 * b)]
      have t := t √s √m (by positivity) (by positivity)
      --> t : (3 - √s ^ 2 / √m ^ 2) / (2 * √m) ≤ 1 / √s
      rw [Real.sq_sqrt s0.le, Real.sq_sqrt m0.le] at t
      --> t : (3 - s / m) / (2 * √m) ≤ 1 / √s
      have : x * ((3 - p / m) / (2 * √m)) + y * ((3 - q / m) / (2 * √m)) = (3 - s / m) / (2 * √m) := by rw [← e, eq_sub_of_add_eq xy]; /-> ⊢ (1 - y) * ((3 - p / m) / (2 * √m)) + y * ((3 - q / m) / (2 * √m)) = (3 - ((1 - y) * p + y * q) / m) / (2 * √m) -/ ring
      rw [e] at c; /-> c : lr om s ≤ x * lr om p + y * lr om q -/ linarith
    --> k1 : ¬0 < k
    --> ⊢ k * (x * (1 / √p - (2 * lr om ((p + q) / 2) - lr om q)) + y * (1 / √q - (2 * lr om ((p + q) / 2) - lr om p))) ≤ k * (1 / √s - lr om s)
    · have p0 := (hk.2 (lt_of_le_of_ne (not_lt.1 k1) k0)).trans_le h0
      --> p0 : 0 < p
      have q0 : 0 < q := by linarith
      refine mul_le_mul_of_nonpos_left ?_ (not_lt.1 k1)
      --> ⊢ 1 / √s - lr om s ≤ … + …
      have c1 := lr_conv (a := q) (b := p) (om_pos h) hx hy xy
      --> c1 : lr om (x * q + y * p) ≤ x * lr om q + y * lr om p
      have c2 := lr_conv (a := s) (b := x * q + y * p) (om_pos h) one_half_pos.le one_half_pos.le (add_halves 1)
      --> c2 : lr om (1 / 2 * s + 1 / 2 * (x * q + y * p)) ≤ 1 / 2 * lr om s + 1 / 2 * lr om (x * q + y * p)
      rw [show 1 / 2 * s + 1 / 2 * (x * q + y * p) = (p + q) / 2 by rw [← e, eq_sub_of_add_eq xy]; ring] at c2
      --> c2 : lr om ((p + q) / 2) ≤ 1 / 2 * lr om s + 1 / 2 * lr om (x * q + y * p)
      have c3 := Real.strictConcaveOn_sqrt.concaveOn.2 p0.le q0.le hx hy xy
      --> c3 : x • (fun x => √x) p + y • (fun x => √x) q ≤ (fun x => √x) (x • p + y • q)
      have c4 := (convexOn_zpow (𝕜 := ℝ) (-1)).2 (Real.sqrt_pos.2 p0) (Real.sqrt_pos.2 q0) hx hy xy
      --> c4 : (fun x => x ^ (-1)) (x • √p + y • √q) ≤ x • (fun x => x ^ (-1)) √p + y • (fun x => x ^ (-1)) √q
      have c5 := inv_anti₀ (convex_Ioi (0 : ℝ) (Real.sqrt_pos.2 p0) (Real.sqrt_pos.2 q0) hx hy xy) c3
      --> c5 : ((fun x => √x) (x • p + y • q))⁻¹ ≤ (x • (fun x => √x) p + y • (fun x => √x) q)⁻¹
      simp only [zpow_neg_one, smul_eq_mul, e] at c4 c5
      --> c4 : (x * √p + y * √q)⁻¹ ≤ x * (√p)⁻¹ + y * (√q)⁻¹;  c5 : (√s)⁻¹ ≤ (x * √p + y * √q)⁻¹
      simp only [one_div]; /-> ⊢ (√s)⁻¹ - lr om s ≤ x * ((√p)⁻¹ - (2 * lr om ((p + q) / 2) - lr om q)) + y * ((√q)⁻¹ - (2 * lr om ((p + q) / 2) - lr om p)) -/ linarith [congrArg (· * lr om ((p + q) / 2)) xy]
  have M (f w) := scale (model h 0 f 6 h1 h2 xy e) w
  --> M : ∀ (f : ℕ) (w : ℝ), w * (x * lin 0 f ((p + q) / 2) p + y * lin 0 f ((p + q) / 2) q) - |w| * err 0 f 6 p q ≤ w * G 0 f s
  linarith [mix hx hy xy ok, M f u, M g v, M i w]

lemma decay {d : ℕ} (hd : ∀ j ∈ range ng, ex d (d * (ng - 1)) ≤ ex d j) (f) {a s : ℝ} (h : a ≤ s) :
    |G d f s - Real.exp (-ex d (d * (ng - 1)) * (s - a)) * lin d f a a| ≤ Real.exp (-ex d (d * (ng - 1)) * (s - a)) * rest d f a := by
  rw [G, lin_eq, rest, mul_sum, mul_sum, ← sum_sub_distrib]
  --> ⊢ |∑ x ∈ range ng, (co d f x * Real.exp (-ex d x * s) - … * (co d f x * Real.exp (-ex d x * a) * (1 - ex d x * (a - a))))| ≤ ∑ i ∈ range ng, … * if i = d * (ng - 1) then 0 else |co d f i| * Real.exp (-ex d i * a)
  refine (abs_sum_le_sum_abs _ _).trans (sum_le_sum fun j hj => ?_)
  --> j : ℕ;  hj : j ∈ range ng
  --> ⊢ |co d f j * Real.exp (-ex d j * s) - … * (co d f j * Real.exp (-ex d j * a) * (1 - ex d j * (a - a)))| ≤ … * if j = d * (ng - 1) then 0 else |co d f j| * Real.exp (-ex d j * a)
  rw [show -ex d j * s = -ex d j * a + -ex d j * (s - a) by ring, Real.exp_add,
    show ∀ c x y z w : ℝ, c * (x * y) - z * (c * x * (1 - w * (a - a))) = (y - z) * (c * x) by intros; /-> ⊢ c✝ * (x✝ * y✝) - z✝ * (c✝ * x✝ * (1 - w✝ * (a - a))) = (y✝ - z✝) * (c✝ * x✝) -/ ring]
  --> ⊢ |(Real.exp (-ex d j * (s - a)) - …) * (co d f j * Real.exp (-ex d j * a))| ≤ …
  split_ifs with e; /-> e : j = d * (ng - 1)  ⊢ |(Real.exp (-ex d j * (s - a)) - Real.exp (-ex d (d * (ng - 1)) * (s - a))) * (co d f j * Real.exp (-ex d j * a))| ≤ Real.exp (-ex d (d * (ng - 1)) * (s - a)) * 0 -/ simp [e]
  --> e : ¬j = d * (ng - 1)  ⊢ … ≤ … * (|co d f j| * Real.exp (-ex d j * a))
  rw [abs_mul, abs_mul, Real.abs_exp]; gcongr
  --> ⊢ |Real.exp (-ex d j * (s - a)) - …| ≤ …
  rw [abs_of_nonpos (sub_nonpos.2 (Real.exp_le_exp.2 (by nlinarith [hd j hj])))]; /-> ⊢ -(Real.exp (-ex d j * (s - a)) - …) ≤ … -/ simp [Real.exp_nonneg]

lemma all_ok (h : Facts) {f u g v i w k a s} (H : posall f u g v i w k a = 1) (h1 : a ≤ s)
    (hk : (0 < k → 0 ≤ a ∧ 0 < s) ∧ (k < 0 → 0 < a)) : 0 ≤ u * G 0 f s + v * G 0 g s + w * G 0 i s + k * sr s := by
  unfold posall at H; split_ifs at H with T
  --> T : |u| * rest 0 f far + |v| * rest 0 g far + |w| * rest 0 i far + |k| * Real.exp (-om ^ 2 * far) ≤ u * lin 0 f far far + v * lin 0 g far far + w * lin 0 i far far
  --> H : pos f u g v i w k 0 a far 200 = 1
  rcases le_total s far with h2 | h2
  --> h2 : s ≤ far
  · simpa using pos_ok h H h1 h2 hk
  --> h2 : far ≤ s
  obtain ⟨-, -, -, f1, -, ao, am⟩ := f1 h
  --> f1 : 1 ≤ far;  ao : al 0 ≤ om ^ 2;  am : ∀ j < ng, al 0 ≤ al j
  have M (f w) := scale (decay (d := 0) (by simpa [ex] using am) f h2) w
  --> M : ∀ (f : ℕ) (w : ℝ), w * (Real.exp (-ex 0 (0 * (ng - 1)) * (s - far)) * lin 0 f far far) - |w| * (Real.exp (-ex 0 (0 * (ng - 1)) * (s - far)) * rest 0 f far) ≤ w * G 0 f s
  simp only [zero_mul, ex, if_true] at M
  --> M : ∀ (f : ℕ) (w : ℝ), w * (Real.exp (-al 0 * (s - far)) * lin 0 f far far) - |w| * (Real.exp (-al 0 * (s - far)) * rest 0 f far) ≤ w * G 0 f s
  obtain ⟨t0, t1⟩ := lr_tail (om_pos h) (by linarith : 0 < s)
  --> t0 : 0 ≤ 1 / √s - lr om s;  t1 : 1 / √s - lr om s ≤ Real.exp (-om ^ 2 * s) * (1 / √s)
  have : |sr s - 0| ≤ Real.exp (-al 0 * (s - far)) * Real.exp (-(om ^ 2) * far) := by
    rw [sub_zero, sr, abs_of_nonneg t0, ← Real.exp_add]
    --> ⊢ 1 / √s - lr om s ≤ Real.exp (-al 0 * (s - far) + -om ^ 2 * far)
    exact t1.trans ((mul_le_of_le_one_right (by positivity) (div_le_one_of_le₀ (Real.one_le_sqrt.2 (by linarith)) (by positivity))).trans (Real.exp_le_exp.2 (by nlinarith)))
  linarith [M f u, M g v, M i w, scale this k, mul_le_mul_of_nonneg_left T (Real.exp_nonneg (-al 0 * (s - far)))]

lemma fourier_ok (h : Facts) {s : ℝ} (hs : 0 ≤ s) : psd (6 + nt) fun p q => corner p q + G 1 (fn p q) s := by
  obtain ⟨i, i1, i2, i3⟩ := locate wave ((f7 h).1.le.trans hs) nf
  --> i : ℕ;  i1 : i ≤ nf;  i2 : wave i ≤ s;  i3 : i < nf → s < wave (i + 1)
  rcases i1.lt_or_eq with i0 | rfl
  --> i0 : i < nf
  · obtain ⟨u, v, hu, hv, uv, e⟩ := between i2 (i3 i0).le
    --> u v : ℝ;  hu : 0 ≤ u;  hv : 0 ≤ v;  uv : u + v = 1;  e : u * wave i + v * wave (i + 1) = s
    refine psd_near ((f7 h).2.2 i (by omega)) hu hv (f8 h i i0 0 two_pos) (f8 h i i0 1 one_lt_two) (fun p hp q hq => by rw [(f5 h).1 p hp q hq]) fun p _ q _ => ?_
    --> p : ℕ;  x✝¹ : p < 6 + nt;  q : ℕ;  x✝ : q < 6 + nt
    --> ⊢ |corner p q + G 1 (fn p q) s - (u * (corner p q + lin 1 (fn p q) ((wave i + wave (i + 1)) / 2) (wave (i + 0))) + v * (corner p q + lin 1 (fn p q) ((wave i + wave (i + 1)) / 2) (wave (i + 1))))| ≤ (u + v) * err 1 (fn p q) 6 (wave i) (wave (i + 1))
    rw [uv, one_mul]
    --> ⊢ |corner p q + G 1 (fn p q) s - (u * (corner p q + lin 1 (fn p q) ((wave i + wave (i + 1)) / 2) (wave (i + 0))) + v * (corner p q + lin 1 (fn p q) ((wave i + wave (i + 1)) / 2) (wave (i + 1))))| ≤ err 1 (fn p q) 6 (wave i) (wave (i + 1))
    refine le_trans (le_of_eq ?_) (model h 1 _ 6 i2 (i3 i0).le uv e)
    --> ⊢ … = |G 1 (fn p q) s - (u * lin 1 (fn p q) ((wave i + wave (i + 1)) / 2) (wave i) + v * lin 1 (fn p q) ((wave i + wave (i + 1)) / 2) (wave (i + 1)))|
    rw [eq_sub_of_add_eq uv, add_zero]; congr 1; /-> ⊢ corner p q + G 1 (fn p q) s - ((1 - v) * (corner p q + …) + v * (corner p q + …)) = G 1 (fn p q) s - ((1 - v) * lin 1 (fn p q) ((wave i + wave (i + 1)) / 2) (wave i) + v * lin 1 (fn p q) ((wave i + wave (i + 1)) / 2) (wave (i + 1))) -/ ring
  --> i1 : nf ≤ nf;  i2 : wave nf ≤ s;  i3 : nf < nf → s < wave (nf + 1)
  have hd : ∀ j ∈ range ng, ex 1 (1 * (ng - 1)) ≤ ex 1 j := fun j hj => by
    --> j : ℕ;  hj : j ∈ range ng  ⊢ ex 1 (1 * (ng - 1)) ≤ ex 1 j
    have := al_pos h hj; simp only [ex, one_ne_zero, if_false, one_mul]; gcongr; /-> this : 0 < al j  ⊢ al j ≤ al (ng - 1) -/ exact (f7 h).2.1 j (mem_range.1 hj)
  have e0 : 0 < ex 1 (1 * (ng - 1)) := by
    have := al_pos h (j := 1 * (ng - 1)) (by simpa using (f1 h).1); unfold ex; /-> this : 0 < al (1 * (ng - 1))  ⊢ 0 < if 1 = 0 then al (1 * (ng - 1)) else 1 / (4 * al (1 * (ng - 1))) -/ positivity
  have D := fun f => decay hd f i2
  --> D : ∀ (f : ℕ), |G 1 f s - Real.exp (-ex 1 (1 * (ng - 1)) * (s - wave nf)) * lin 1 f (wave nf) (wave nf)| ≤ Real.exp (-ex 1 (1 * (ng - 1)) * (s - wave nf)) * rest 1 f (wave nf)
  have w0 := Real.exp_nonneg (-ex 1 (1 * (ng - 1)) * (s - wave nf))
  --> w0 : 0 ≤ Real.exp (-ex 1 (1 * (ng - 1)) * (s - wave nf))
  have w1 : Real.exp (-ex 1 (1 * (ng - 1)) * (s - wave nf)) ≤ 1 := Real.exp_le_one_iff.2 (by nlinarith)
  generalize Real.exp (-ex 1 (1 * (ng - 1)) * (s - wave nf)) = w at *
  --> w : ℝ;  D : ∀ (f : ℕ), |G 1 f s - w * lin 1 f (wave nf) (wave nf)| ≤ w * rest 1 f (wave nf)
  --> w0 : 0 ≤ w;  w1 : w ≤ 1
  have := psd_near (M := fun p q => w * corner p q + G 1 (fn p q) s) ((f7 h).2.2 nf (by omega)) w0 le_rfl (f9 h) (f9 h) (fun p hp q hq => by rw [(f5 h).1 p hp q hq])
    fun p _ q _ => by simpa [mul_add] using D (fn p q)
  --> this : psd (6 + nt) fun p q => w * corner p q + G 1 (fn p q) s
  refine fun x => (this x).trans (sum_le_sum fun p _ => sum_le_sum fun q _ => ?_)
  --> x : ℕ → ℝ;  p : ℕ;  x✝¹ : p ∈ range (6 + nt);  q : ℕ;  x✝ : q ∈ range (6 + nt)
  --> ⊢ x p * (fun p q => w * corner p q + G 1 (fn p q) s) p q * x q ≤ x p * (fun p q => corner p q + G 1 (fn p q) s) p q * x q
  simp only [corner]; split_ifs with c
  --> c : p = q ∧ p < 2
  --> ⊢ x p * (w * (2 * bb) + G 1 (fn p q) s) * x q ≤ x p * (2 * bb + G 1 (fn p q) s) * x q
  · rw [c.1]; /-> ⊢ x q * (w * (2 * bb) + G 1 (fn q q) s) * x q ≤ x q * (2 * bb + G 1 (fn q q) s) * x q -/ linarith [mul_le_mul_of_nonneg_left w1 (mul_nonneg (f0 h).2.2.1.le (sq_nonneg (x q)))]
  --> c : ¬(p = q ∧ p < 2)  ⊢ x p * (w * 0 + G 1 (fn p q) s) * x q ≤ x p * (0 + G 1 (fn p q) s) * x q
  · simp

lemma G_zero (h : Facts) (d s) : G d 0 s = 0 := sum_eq_zero fun j hj => by simp [co, (f5 h).2 j (mem_range.1 hj)]

def conv (f g : ℕ) (s : ℝ) : ℝ :=
  ∑ i ∈ range ng, ∑ j ∈ range ng, cf f i * cf g j * (Real.pi / (al i + al j) * Real.exp (-(al i * al j / (al i + al j)) * s))

@[fun_prop] lemma conv_cont (f g) : Continuous (conv f g) := by unfold conv; /-> ⊢ Continuous fun s => ∑ i ∈ range ng, ∑ j ∈ range ng, cf f i * cf g j * (Real.pi / (al i + al j) * Real.exp (-(al i * al j / (al i + al j)) * s)) -/ fun_prop

lemma conv_int (h : Facts) (f g) (u v : Space) : IE (fun y => G 0 f (‖y - u‖ ^ 2) * G 0 g (‖y - v‖ ^ 2)) (conv f g (‖u - v‖ ^ 2)) := by
  refine (IE.sum _ fun i hi => IE.sum _ fun j hj => (gconv (al_pos h hi) (al_pos h hj) u v).mul (cf f i * cf g j)).congr (fun y => ?_) rfl
  --> y : Space
  --> ⊢ ∑ i ∈ range ng, ∑ i_1 ∈ range ng, cf f i * cf g i_1 * (Real.exp (-al i * ‖y - u‖ ^ 2) * Real.exp (-al i_1 * ‖y - v‖ ^ 2)) = …
  simp only [G, sum_mul_sum, co, ex, if_true]; /-> ⊢ … = ∑ i ∈ range ng, ∑ j ∈ range ng, cf f i * Real.exp (-al i * ‖y - u‖ ^ 2) * (cf g j * Real.exp (-al j * ‖y - v‖ ^ 2)) -/ exact sum_congr rfl fun i _ => sum_congr rfl fun j _ => by ring

variable {P : Type} [Fintype P]

lemma sq_int (h : Facts) (f : P → ℕ) (w : P → ℝ) (x : P → Space) :
    IE (fun y => (∑ p, w p * G 0 (f p) (‖y - x p‖ ^ 2)) ^ 2) (∑ p, ∑ q, w p * w q * conv (f p) (f q) (‖x p - x q‖ ^ 2)) := by
  refine (IE.sum univ fun p _ => IE.sum univ fun q _ => (conv_int h (f p) (f q) (x p) (x q)).mul (w p * w q)).congr (fun y => ?_) rfl
  --> y : Space
  --> ⊢ ∑ i, ∑ i_1, w i * w i_1 * (G 0 (f i) (‖y - x i‖ ^ 2) * G 0 (f i_1) (‖y - x i_1‖ ^ 2)) = …
  rw [pow_two (Finset.sum _ _), sum_mul_sum]; /-> ⊢ … = ∑ i, ∑ j, w i * G 0 (f i) (‖y - x i‖ ^ 2) * (w j * G 0 (f j) (‖y - x j‖ ^ 2)) -/ exact sum_congr rfl fun i _ => sum_congr rfl fun j _ => by ring

/-- The auxiliary pair potentials pay the price of exclusion, for any weighted particles. -/
theorem kernel (h : Facts) (r : P → ℕ) (hr : ∀ p, 2 ≤ r p ∧ r p < 6 + nt) (w : P → ℝ) (x : P → Space) :
    0 ≤ ∑ p, ∑ q, w p * w q * (G 0 (fn (r p) (r q)) (‖x p - x q‖ ^ 2) +
      -(2 * lam) * (conv (fn 0 (r p)) (fn 0 (r q)) (‖x p - x q‖ ^ 2) + conv (fn 1 (r p)) (fn 1 (r q)) (‖x p - x q‖ ^ 2))) := by
  have b0 := (f0 h).2.2.1
  --> b0 : 0 < bb
  refine bochner x w (fun s p q => G 1 (fn (r p) (r q)) s + -(2 * lam) * (G 1 (fn 0 (r p)) s * G 1 (fn 0 (r q)) s + G 1 (fn 1 (r p)) s * G 1 (fn 1 (r q)) s)) _
    (fun s hs z => ?_) fun p q => ?_
  --> s : ℝ;  hs : 0 ≤ s;  z : P → ℝ
  --> ⊢ 0 ≤ ∑ p, ∑ q, z p * z q * (G 1 (fn (r p) (r q)) s + -(2 * lam) * (G 1 (fn 0 (r p)) s * G 1 (fn 0 (r q)) s + G 1 (fn 1 (r p)) s * G 1 (fn 1 (r q)) s))
  · have pull {n M} (H : psd n M) {Q : Type} [Fintype Q] (r : Q → ℕ) (hr : ∀ p, r p < n) (z : Q → ℝ) : 0 ≤ ∑ p, ∑ q, z p * M (r p) (r q) * z q := by
      have k (f : ℕ → ℝ) : ∑ i ∈ range n, (∑ p, if r p = i then z p else 0) * f i = ∑ p, z p * f (r p) := by
        simp only [sum_mul]; rw [sum_comm]; /-> ⊢ ∑ y, ∑ x ∈ range n, (if r y = x then z y else 0) * f x = ∑ p, z p * f (r p) -/ simp [hr]
      have := H fun i => ∑ p, if r p = i then z p else 0
      --> this : 0 ≤ ∑ i ∈ range n, ∑ j ∈ range n, (∑ p, if r p = i then z p else 0) * M i j * ∑ p, if r p = j then z p else 0
      simp only [mul_assoc, ← mul_sum, mul_comm (M _ _), k] at this ⊢; /-> this : 0 ≤ ∑ p, z p * ∑ p_1, z p_1 * M (r p) (r p_1)  ⊢ 0 ≤ ∑ x, z x * ∑ i, z i * M (r x) (r i) -/ exact this
    obtain ⟨B, hB⟩ : ∃ B : ℕ → ℝ, ∀ k, ∑ p, z p * G 1 (fn k (r p)) s = B k := ⟨_, fun _ => rfl⟩
    have := pull (fourier_ok h hs) (Sum.elim (fun k : Fin 2 => k.val) r) (by rintro (k | p); simp; omega; exact (hr p).2) (Sum.elim (fun k => -(2 * lam) * B k) z)
    --> this : 0 ≤ ∑ p, ∑ q, Sum.elim (fun k => -(2 * lam) * B ↑k) z p * (corner (Sum.elim (fun k => ↑k) r p) (Sum.elim (fun k => ↑k) r q) + G 1 (fn (Sum.elim (fun k => ↑k) r p) (Sum.elim (fun k => ↑k) r q)) s) * Sum.elim (fun k => -(2 * lam) * B ↑k) z q
    have c1 (p k) : corner (r p) k = 0 ∧ corner k (r p) = 0 := by have := hr p; unfold corner; /-> this : 2 ≤ r p ∧ r p < 6 + nt  ⊢ (if r p = k ∧ r p < 2 then 2 * bb else 0) = 0 ∧ (if k = r p ∧ k < 2 then 2 * bb else 0) = 0 -/ grind
    have s0 (p) := (f5 h).1 _ (hr p).2 0 (by omega)
    --> s0 : ∀ (p : P), fn (r p) 0 = fn 0 (r p)
    have s1 (p) := (f5 h).1 _ (hr p).2 1 (by omega)
    --> s1 : ∀ (p : P), fn (r p) 1 = fn 1 (r p)
    simp only [Fintype.sum_sum_type, Fin.sum_univ_two, Sum.elim_inl, Sum.elim_inr, Fin.val_zero, Fin.val_one, c1, zero_add, s0, s1, sum_add_distrib,
      (f6 h 0 two_pos).1, (f6 h 0 two_pos).2.1, (f6 h 1 one_lt_two).1, (f6 h 1 one_lt_two).2.1, G_zero h, ← sum_mul, hB,
      fun k a b => mul_assoc (-(2 * lam) * B k) a b, ← mul_sum, mul_comm (G _ _ _) (z _)] at this
    --> this : 0 ≤ (-(2 * lam) * B 0 * (corner 0 0 + 0) + -(2 * lam) * B 1 * (corner 1 0 + 0) + B 0) * (-(2 * lam) * B 0) + (-(2 * lam) * B 0 * (corner 0 1 + 0) + -(2 * lam) * B 1 * (corner 1 1 + 0) + B 1) * (-(2 * lam) * B 1) + (-(2 * lam) * B 0 * B 0 + -(2 * lam) * B 1 * B 1 + ∑ a₂, ∑ a₂_1, z a₂ * G 1 (fn (r a₂) (r a₂_1)) s * z a₂_1)
    have e (p q) (a b c d g : ℝ) : z p * z q * (a + -(2 * lam) * (b * c + d * g)) = z p * a * z q + -(2 * lam) * ((z p * b) * (z q * c) + (z p * d) * (z q * g)) := by ring
    simp only [e, sum_add_distrib, ← mul_sum, ← sum_mul, hB]
    --> ⊢ 0 ≤ ∑ x, ∑ x_1, z x * G 1 (fn (r x) (r x_1)) s * z x_1 + -(2 * lam) * (B 0 * B 0 + B 1 * B 1)
    refine this.trans_eq ?_
    --> ⊢ (-(2 * lam) * B 0 * (corner 0 0 + 0) + -(2 * lam) * B 1 * (corner 1 0 + 0) + B 0) * (-(2 * lam) * B 0) + (-(2 * lam) * B 0 * (corner 0 1 + 0) + -(2 * lam) * B 1 * (corner 1 1 + 0) + B 1) * (-(2 * lam) * B 1) + (-(2 * lam) * B 0 * B 0 + -(2 * lam) * B 1 * B 1 + ∑ a₂, ∑ a₂_1, z a₂ * G 1 (fn (r a₂) (r a₂_1)) s * z a₂_1) = …
    simp [corner, lam]; field_simp; /-> ⊢ 2 * (-2 ^ 2 + 4) * (-B 0 ^ 2 + -B 1 ^ 2) + 4 * (2 * (-B 0 ^ 2 + -B 1 ^ 2) + bb * 4 * …) = 4 * (bb * 4 * ∑ x, ∑ x_1, z x * G 1 (fn (r x) (r x_1)) s * z x_1 + -(2 * (B 0 ^ 2 + B 1 ^ 2))) -/ ring
  --> p q : P
  --> ⊢ IE (fun k => (G 1 (fn (r p) (r q)) (‖k‖ ^ 2) + -(2 * lam) * (G 1 (fn 0 (r p)) (‖k‖ ^ 2) * G 1 (fn 0 (r q)) (‖k‖ ^ 2) + G 1 (fn 1 (r p)) (‖k‖ ^ 2) * G 1 (fn 1 (r q)) (‖k‖ ^ 2))) * Real.cos (inner ℝ (x p - x q) k)) (4 * Real.pi ^ 2 * …)
  have A (f) (u : Space) : IE (fun k => G 1 f (‖k‖ ^ 2) * Real.cos (inner ℝ u k)) (4 * Real.pi ^ 2 * G 0 f (‖u‖ ^ 2)) := by
    refine (IE.sum _ fun j hj => (gfour (al_pos h hj) u).mul (cf f j)).congr (fun k => ?_) ?_ <;>
      simp only [G, co, ex, if_true, one_ne_zero, if_false, sum_mul, mul_sum] <;> exact sum_congr rfl fun j _ => by ring
  have B (f g) (u : Space) : IE (fun k => G 1 f (‖k‖ ^ 2) * G 1 g (‖k‖ ^ 2) * Real.cos (inner ℝ u k)) (4 * Real.pi ^ 2 * conv f g (‖u‖ ^ 2)) := by
    refine (IE.sum _ fun i hi => IE.sum _ fun j hj => (gfour (div_pos (mul_pos (al_pos h hi) (al_pos h hj)) (add_pos (al_pos h hi) (al_pos h hj))) u).mul
      (cf f i * cf g j * (Real.pi / (al i + al j)))).congr (fun k => ?_) ?_
    --> k : Space
    --> ⊢ ∑ i ∈ range ng, ∑ i_1 ∈ range ng, cf f i * cf g i_1 * (Real.pi / (al i + al i_1)) * (Real.pi / (al i * al i_1 / (al i + al i_1)) * Real.exp (-(1 / (4 * (al i * al i_1 / (al i + al i_1)))) * ‖k‖ ^ 2) * Real.cos (inner ℝ u k)) = …
    · simp only [G, sum_mul_sum]; simp only [co, ex, one_ne_zero, if_false, sum_mul]
      --> ⊢ … = ∑ x ∈ range ng, ∑ i ∈ range ng, cf f x * (Real.pi / al x) * Real.exp (-(1 / (4 * al x)) * ‖k‖ ^ 2) * (cf g i * (Real.pi / al i) * Real.exp (-(1 / (4 * al i)) * ‖k‖ ^ 2)) * Real.cos (inner ℝ u k)
      refine sum_congr rfl fun i hi => sum_congr rfl fun j hj => ?_
      --> i : ℕ;  hi : i ∈ range ng;  j : ℕ;  hj : j ∈ range ng
      --> ⊢ cf f i * cf g j * (Real.pi / (al i + al j)) * (Real.pi / (al i * al j / (al i + al j)) * Real.exp (-(1 / (4 * (al i * al j / (al i + al j)))) * ‖k‖ ^ 2) * Real.cos (inner ℝ u k)) = cf f i * (Real.pi / al i) * … * (cf g j * (Real.pi / al j) * Real.exp (-(1 / (4 * al j)) * ‖k‖ ^ 2)) * Real.cos (inner ℝ u k)
      have := al_pos h hi; have := al_pos h hj
      --> this✝ : 0 < al i;  this : 0 < al j
      rw [show -(1 / (4 * (al i * al j / (al i + al j)))) * ‖k‖ ^ 2 = -(1 / (4 * al i)) * ‖k‖ ^ 2 + -(1 / (4 * al j)) * ‖k‖ ^ 2 by field_simp; ring, Real.exp_add]; /-> ⊢ … * (… * (… * …) * Real.cos (inner ℝ u k)) = cf f i * (Real.pi / al i) * Real.exp (-(1 / (4 * al i)) * ‖k‖ ^ 2) * (cf g j * (Real.pi / al j) * Real.exp (-(1 / (4 * al j)) * ‖k‖ ^ 2)) * Real.cos (inner ℝ u k) -/ field_simp
    --> ⊢ ∑ i ∈ range ng, ∑ i_1 ∈ range ng, cf f i * cf g i_1 * (Real.pi / (al i + al i_1)) * (4 * Real.pi ^ 2 * Real.exp (-(al i * al i_1 / (al i + al i_1)) * ‖u‖ ^ 2)) = 4 * Real.pi ^ 2 * conv f g (‖u‖ ^ 2)
    · simp only [conv, mul_sum]; /-> ⊢ … = ∑ x ∈ range ng, ∑ i ∈ range ng, 4 * Real.pi ^ 2 * (cf f x * cf g i * (Real.pi / (al x + al i) * Real.exp (-(al x * al i / (al x + al i)) * ‖u‖ ^ 2))) -/ exact sum_congr rfl fun i _ => sum_congr rfl fun j _ => by ring
  exact ((A (fn (r p) (r q)) (x p - x q)).add (((B (fn 0 (r p)) (fn 0 (r q)) (x p - x q)).add (B (fn 1 (r p)) (fn 1 (r q)) (x p - x q))).mul (-(2 * lam)))).congr
    (fun k => by ring) (by ring)

end DL
end

/-! ## The pieces around the nuclei: one electron in one piece, and the overlaps of pieces -/
noncomputable section
namespace DL
open Finset Numerics

def spl (w t : ℕ) : Spl := ⟨sn w, sc w t, sx w t⟩
lemma spl_f (w t k r) : (spl w t).f k r = sp w t k r := rfl

lemma splo_le (w t) (e : ℝ) {a b r : ℝ} (h1 : a ≤ r) (h2 : r ≤ b) : splo w t e a b ≤ e * sp w t 1 r := by
  rw [sp, mul_sum]; refine sum_le_sum fun j _ => ?_
  --> j : ℕ;  x✝ : j ∈ range (sn w)
  --> ⊢ (if b < sx w t j then min (e * sc w t j * max (sx w t j - a) 0) (e * sc w t j * max (sx w t j - b) 0) else min (e * sc w t j) 0 * max (sx w t j - a) 0) ≤ e * (sc w t j * max (sx w t j - r) 0 ^ 1)
  rw [pow_one, ← mul_assoc]
  --> ⊢ … ≤ e * sc w t j * max (sx w t j - r) 0
  have x : max (sx w t j - r) 0 ≤ max (sx w t j - a) 0 := by gcongr
  have y : max (sx w t j - b) 0 ≤ max (sx w t j - r) 0 := by gcongr
  generalize e * sc w t j = c
  --> c : ℝ
  --> ⊢ (if b < sx w t j then min (c * max (sx w t j - a) 0) (c * max (sx w t j - b) 0) else min c 0 * max (sx w t j - a) 0) ≤ c * max (sx w t j - r) 0
  split_ifs <;> rcases le_total 0 c with k | k
  --> h✝ : b < sx w t j;  k : 0 ≤ c
  --> ⊢ min (c * max (sx w t j - a) 0) (c * max (sx w t j - b) 0) ≤ c * max (sx w t j - r) 0
  · exact min_le_of_right_le (mul_le_mul_of_nonneg_left y k)
  --> h✝ : b < sx w t j;  k : c ≤ 0
  --> ⊢ min (c * max (sx w t j - a) 0) (c * max (sx w t j - b) 0) ≤ c * max (sx w t j - r) 0
  · exact min_le_of_left_le (mul_le_mul_of_nonpos_left x k)
  --> h✝ : ¬b < sx w t j;  k : 0 ≤ c  ⊢ min c 0 * max (sx w t j - a) 0 ≤ c * max (sx w t j - r) 0
  · rw [min_eq_right k, zero_mul]; /-> ⊢ 0 ≤ c * max (sx w t j - r) 0 -/ positivity
  --> h✝ : ¬b < sx w t j;  k : c ≤ 0  ⊢ min c 0 * max (sx w t j - a) 0 ≤ c * max (sx w t j - r) 0
  · rw [min_eq_left k]; /-> ⊢ c * max (sx w t j - a) 0 ≤ c * max (sx w t j - r) 0 -/ exact mul_le_mul_of_nonpos_left x k

def ell (t : ℕ) (r : ℝ) : ℝ := 1 - Real.exp (-(2 * sp 0 t 3 r))

section
variable (h : Facts) {t : ℕ} (ht : t < nt)
include h ht

lemma sp_off {r} (hr : rad t ≤ r) (k) : sp 0 t (k + 1) r = 0 :=
  (spl 0 t).zero (fun j hj => (((f12 h t ht).2.2.2.2 0 (by simp)).2 j hj).trans hr) k

lemma sp_out {r} (hr : reach t ≤ r) (k) : sp 0 t (k + 1) r = 0 ∧ sp 1 t (k + 1) r = 0 :=
  ⟨sp_off h ht ((f27 h t ht).2.2.1.trans hr) k,
    (spl 1 t).zero (fun j hj => (((f12 h t ht).2.2.2.2 1 (by simp)).2 j hj).trans hr) k⟩

lemma sp_far {w} (hw : w < 3) {r} (hr : rn t nr ≤ r) (k) : sp w t (k + 1) r = 0 :=
  (spl w t).zero (fun j hj => (((f12 h t ht).2.2.2.2 w hw).2 j hj).trans (by split_ifs; exacts [(f12 h t ht).2.2.2.1.trans hr, (f27 h t ht).2.2.2.1.trans hr, hr])) k

lemma sp_anti (w k : ℕ) {a r : ℝ} (ha : 0 ≤ a) (hr : a ≤ r) (hw : w < 3 := by norm_num) (hk : 2 ≤ k := by norm_num) :
    0 ≤ sp w t k r ∧ sp w t k r ≤ sp w t k a := by
  have A (k) (p : ∀ r, 0 ≤ r → 0 ≤ sp w t (k + 1) r) : AntitoneOn (sp w t (k + 2)) (Set.Ici 0) :=
    antitoneOn_of_hasDerivWithinAt_nonpos (convex_Ici 0) ((spl w t).cont _).continuousOn (fun r _ => ((spl w t).der k r).hasDerivWithinAt)
      fun r hr => mul_nonpos_of_nonpos_of_nonneg (neg_nonpos.2 (by positivity)) (p r (interior_subset hr))
  have B (k) : ∀ r, 0 ≤ r → 0 ≤ sp w t (k + 1) r := by
    induction k with
    | zero =>
      --> hk : 2 ≤ k  ⊢ ∀ (r : ℝ), 0 ≤ r → 0 ≤ sp w t (0 + 1) r
      intro r hr
      --> hr✝ : a ≤ r✝;  hr : 0 ≤ r
      rcases le_total r (rn t nr) with k | k; swap; /-> hk : 2 ≤ k✝;  k : rn t nr ≤ r -/ exact (sp_far h ht hw k 0).ge
      --> hk : 2 ≤ k✝;  k : r ≤ rn t nr
      obtain ⟨c, d, -, x, y, z⟩ := bisect (go := falls w t) (fun a b n => falls.eq_def ..) ((f12 h t ht).2.2.2.2 w hw).1 hr k
      --> c d : ℝ;  x : c ≤ r;  y : r ≤ d;  z : 0 ≤ splo w t 1 c d
      simpa using z.trans (splo_le w t 1 x y)
    --> ih : ∀ (r : ℝ), 0 ≤ r → 0 ≤ sp w t (k + 1) r  ⊢ ∀ (r : ℝ), 0 ≤ r → 0 ≤ sp w t (k + 1 + 1) r
    | succ k ih => exact fun r hr => (sp_far h ht hw (le_max_right r _) _).ge.trans (A k ih hr (hr.trans (le_max_left _ _)) (le_max_left _ _))
  obtain ⟨k, rfl⟩ := Nat.exists_eq_add_of_le' hk
  --> hk : 2 ≤ k + 2  ⊢ 0 ≤ sp w t (k + 2) r ∧ sp w t (k + 2) r ≤ sp w t (k + 2) a
  exact ⟨B _ _ (ha.trans hr), A k (B k) ha (ha.trans hr) hr⟩

lemma ell_anti {a r : ℝ} (ha : 0 ≤ a) (hr : a ≤ r) : 0 ≤ ell t r ∧ ell t r ≤ ell t a := by
  obtain ⟨x, y⟩ := sp_anti h ht 0 3 ha hr
  --> x : 0 ≤ sp 0 t 3 r;  y : sp 0 t 3 r ≤ sp 0 t 3 a
  exact ⟨by simpa [ell], by unfold ell; /-> ⊢ 1 - Real.exp (-(2 * sp 0 t 3 r)) ≤ 1 - Real.exp (-(2 * sp 0 t 3 a)) -/ gcongr⟩

lemma ring_at {r : ℝ} (h0 : 0 ≤ r) (h1 : r < rn t nr) : ∃ i < nr, 0 ≤ rn t i ∧ rn t i ≤ r ∧ r ≤ rn t (i + 1) := by
  obtain ⟨i, i1, i2, i3⟩ := locate (rn t) ((f12 h t ht).2.1.le.trans h0) nr
  --> i : ℕ;  i1 : i ≤ nr;  i2 : rn t i ≤ r;  i3 : i < nr → r < rn t (i + 1)
  have i0 : i < nr := i1.lt_of_ne (by rintro rfl; /-> i1 : nr ≤ nr;  i2 : rn t nr ≤ r;  i3 : nr < nr → r < rn t (nr + 1)  ⊢ False -/ linarith)
  exact ⟨i, i0, (f13 h i i0 t ht).1, i2, (i3 i0).le⟩

/-- The inequality for an electron with the share `q`, at the distance `r` from a nucleus of type `t`. -/
lemma en_ok {r q : ℝ} (hr : 0 < r) (q0 : ell t r ≤ q) (q1 : q ≤ qm) (q2 : r ≤ rq t → q ≤ qc t) :
    gam * charge * sr (r ^ 2) + b1 (spl 0 t) r + eta * b1 (tipS (if t = 0 then tip else 0) (rad 0)) r ≤
      spare q (G 0 (fn 0 (6 + t)) (r ^ 2)) (G 0 (fn 2 (6 + t)) (r ^ 2)) (G 0 (fn 3 (6 + t)) (r ^ 2)) (sp 1 t 2 r) (ell t r) (ell t r) := by
  obtain ⟨Z0, -, -, e0, o0, m0, m1, -, -, w1, w2⟩ := f0 h
  --> Z0 : 0 < charge;  e0 : 0 < eta;  o0 : 0 < om;  m0 : 0 < qm;  m1 : qm < 1;  w1 : 0 ≤ own1
  --> w2 : 0 ≤ own2
  have g0 : 0 < gam * charge := by unfold gam; /-> ⊢ 0 < (1 + eta) * charge -/ positivity
  have z : b1 (tipS 0 (rad 0)) r = 0 := by simp [b1, tipS, Spl.f]
  have qq := (ell_anti h ht hr.le le_rfl).1.trans q0
  --> qq : 0 ≤ q
  have u0 : 0 ≤ q / qm := by positivity
  have u1 : 0 ≤ 1 - q / qm := sub_nonneg.2 ((div_le_one m0).2 q1)
  obtain ⟨-, -, r2, r1, r3⟩ := f27 h t ht
  --> r2 : rad t ≤ reach t;  r1 : reach t ≤ rn t nr;  r3 : reach 0 ≤ rad 0
  have r0 := (f12 h t ht).1.trans_le r2
  --> r0 : 0 < reach t
  have r3' (t0 : t = 0) : rad 0 ≤ reach t := by subst t0; /-> ht : 0 < nt;  q0 : ell 0 r ≤ q;  q2 : r ≤ rq 0 → q ≤ qc 0;  r2 : rad 0 ≤ reach 0;  r1 : reach 0 ≤ rn 0 nr;  r0 : 0 < reach 0  ⊢ rad 0 ≤ reach 0 -/ exact r2
  rcases le_or_gt (reach t) r with k | k
  --> k : reach t ≤ r
  · have ng {a : ℝ} (ha : 0 < a) : (0 < -(gam * charge) → 0 ≤ a ^ 2 ∧ 0 < r ^ 2) ∧ (-(gam * charge) < 0 → 0 < a ^ 2) :=
      ⟨fun _ => by exfalso; linarith, fun _ => by positivity⟩
    obtain ⟨p0, -, c0, -, mid⟩ := f26 h t ht
    --> p0 : 0 < rq t;  c0 : 0 < qc t
    --> mid : pos (fn 2 (6 + t)) (qc t / qm - 1) (fn 3 (6 + t)) (-(qc t / qm)) (fn 0 (6 + t)) (1 - qc t) (-(gam * charge)) 0 (reach t ^ 2) (rq t ^ 2) 200 = 1
    have A := all_ok h (f14 h t ht 0 two_pos) (pow_le_pow_left₀ r0.le k 2) (ng r0)
    --> A : 0 ≤ -1 * G 0 (fn (2 + 0) (6 + t)) (r ^ 2) + (1 - ↑0 * qm) * G 0 (fn 0 (6 + t)) (r ^ 2) + 0 * G 0 0 (r ^ 2) + -(gam * charge) * sr (r ^ 2)
    have : b1 (tipS (if t = 0 then tip else 0) (rad 0)) r = 0 := by split_ifs with t0; /-> t0 : t = 0  ⊢ b1 (tipS tip (rad 0)) r = 0 -/ exacts [tip_out (r3' t0 |>.trans k), z]
    rw [this]
    --> ⊢ … + eta * 0 ≤ …
    rcases le_total (rq t) r with l | l
    --> l : rq t ≤ r
    · have a := mul_nonneg u1 A
      --> a : 0 ≤ (1 - q / qm) * (-1 * G 0 (fn (2 + 0) (6 + t)) (r ^ 2) + (1 - ↑0 * qm) * G 0 (fn 0 (6 + t)) (r ^ 2) + 0 * G 0 0 (r ^ 2) + -(gam * charge) * sr (r ^ 2))
      have b := mul_nonneg u0 (all_ok h (f14 h t ht 1 one_lt_two) (pow_le_pow_left₀ p0.le l 2) (ng p0))
      --> b : 0 ≤ q / qm * (-1 * G 0 (fn (2 + 1) (6 + t)) (r ^ 2) + (1 - ↑1 * qm) * G 0 (fn 0 (6 + t)) (r ^ 2) + 0 * G 0 0 (r ^ 2) + -(gam * charge) * sr (r ^ 2))
      simp [b1, spl_f, ell, spare, sp_out h ht k] at a b ⊢
      --> a : 0 ≤ (1 - q / qm) * (-G 0 (fn 2 (6 + t)) (r ^ 2) + G 0 (fn 0 (6 + t)) (r ^ 2) + -(gam * charge * sr (r ^ 2)))
      --> b : 0 ≤ q / qm * (-G 0 (fn 3 (6 + t)) (r ^ 2) + (1 - qm) * G 0 (fn 0 (6 + t)) (r ^ 2) + -(gam * charge * sr (r ^ 2)))
      --> ⊢ gam * charge * sr (r ^ 2) ≤ (1 - q) * G 0 (fn 0 (6 + t)) (r ^ 2) - (1 - q / qm) * G 0 (fn 2 (6 + t)) (r ^ 2) - q / qm * G 0 (fn 3 (6 + t)) (r ^ 2)
      linarith [congrArg (· * G 0 (fn 0 (6 + t)) (r ^ 2)) (div_mul_cancel₀ q m0.ne')]
    --> l : r ≤ rq t
    · have a := mul_nonneg (sub_nonneg.2 (q2 l)) A
      --> a : 0 ≤ (qc t - q) * (-1 * G 0 (fn (2 + 0) (6 + t)) (r ^ 2) + (1 - ↑0 * qm) * G 0 (fn 0 (6 + t)) (r ^ 2) + 0 * G 0 0 (r ^ 2) + -(gam * charge) * sr (r ^ 2))
      have b := mul_nonneg qq (pos_ok h mid (pow_le_pow_left₀ r0.le k 2) (pow_le_pow_left₀ hr.le l 2) (ng r0))
      --> b : 0 ≤ q * ((qc t / qm - 1) * G 0 (fn 2 (6 + t)) (r ^ 2) + -(qc t / qm) * G 0 (fn 3 (6 + t)) (r ^ 2) + (1 - qc t) * G 0 (fn 0 (6 + t)) (r ^ 2) + -(gam * charge) * sr (r ^ 2) + 0)
      refine le_of_mul_le_mul_left ?_ c0
      --> ⊢ qc t * (… + eta * 0) ≤ qc t * …
      simp [b1, spl_f, ell, spare, sp_out h ht k] at a b ⊢
      --> a : 0 ≤ (qc t - q) * (-G 0 (fn 2 (6 + t)) (r ^ 2) + G 0 (fn 0 (6 + t)) (r ^ 2) + -(gam * charge * sr (r ^ 2)))
      --> b : 0 ≤ q * (… + -(qc t / qm * G 0 (fn 3 (6 + t)) (r ^ 2)) + … + -(gam * charge * sr (r ^ 2)))
      --> ⊢ qc t * (gam * charge * sr (r ^ 2)) ≤ qc t * ((1 - q) * G 0 (fn 0 (6 + t)) (r ^ 2) - (1 - q / qm) * G 0 (fn 2 (6 + t)) (r ^ 2) - q / qm * G 0 (fn 3 (6 + t)) (r ^ 2))
      linear_combination a + b
  --> k : r < reach t
  obtain ⟨i, i0, i1, i2, i3⟩ := ring_at h ht hr.le (k.trans_le r1)
  --> i : ℕ;  i0 : i < nr;  i1 : 0 ≤ rn t i;  i2 : rn t i ≤ r;  i3 : r ≤ rn t (i + 1)
  obtain ⟨a, b, a0, ar, rb, H⟩ := bisect (go := inside t) (fun a b n => inside.eq_def ..) ((f13 h i i0 t ht).2.2.resolve_left (by linarith)) i2 i3
  --> a b : ℝ;  a0 : rn t i ≤ a;  ar : a ≤ r;  rb : r ≤ b;  H : 0 ≤ room t a b
  replace a0 := i1.trans a0
  --> a0 : 0 ≤ a
  have M (f) := G_mem h f (pow_le_pow_left₀ a0 ar 2) (pow_le_pow_left₀ hr.le rb 2)
  --> M : ∀ (f : ℕ), glo f (a ^ 2) (b ^ 2) ≤ G 0 f (r ^ 2) ∧ G 0 f (r ^ 2) ≤ ghi f (a ^ 2) (b ^ 2)
  obtain ⟨l0, l1⟩ := ell_anti h ht a0 ar
  --> l0 : 0 ≤ ell t r;  l1 : ell t r ≤ ell t a
  have l2 := (ell_anti h ht hr.le rb).2
  --> l2 : ell t b ≤ ell t r
  obtain ⟨s0, s1⟩ := sp_anti h ht 1 2 hr.le rb
  --> s0 : 0 ≤ sp 1 t 2 b;  s1 : sp 1 t 2 b ≤ sp 1 t 2 r
  obtain ⟨F, hF⟩ : ∃ F : ℝ → ℝ, ∀ q, spare q (glo (fn 0 (6 + t)) (a ^ 2) (b ^ 2)) (ghi (fn 2 (6 + t)) (a ^ 2) (b ^ 2))
    (ghi (fn 3 (6 + t)) (a ^ 2) (b ^ 2)) (sp 1 t 2 b) (ell t b) (ell t a) = F q := ⟨_, fun _ => rfl⟩
  refine le_trans (b := min (F (ell t b)) (F (qc t))) ?_ (le_trans (b := F q) ?_ ?_)
  --> ⊢ … ≤ min (F (ell t b)) (F (qc t))
  · unfold room at H; simp only [← ell.eq_def, hF, smooth_eq] at H
    have x1 := mul_le_mul_of_nonneg_left (lr_anti o0 (pow_le_pow_left₀ hr.le rb 2)) g0.le
    --> x1 : gam * charge * lr om (b ^ 2) ≤ gam * charge * lr om (r ^ 2)
    have x2 := splo_le 0 t (-1) ar rb
    --> x2 : splo 0 t (-1) a b ≤ -1 * sp 0 t 1 r
    obtain ⟨x0, x3⟩ := sp_anti h ht 0 2 a0 ar
    --> x0 : 0 ≤ sp 0 t 2 r;  x3 : sp 0 t 2 r ≤ sp 0 t 2 a
    replace x3 := pow_le_pow_left₀ x0 x3 2
    --> x3 : sp 0 t 2 r ^ 2 ≤ sp 0 t 2 a ^ 2
    rw [sr, Real.sqrt_sq hr.le, b1]; simp only [spl_f]
    --> ⊢ gam * charge * (1 / r - lr om (r ^ 2)) + (3 * sp 0 t 1 r - 3 * sp 0 t 2 r / (2 * r) + (3 * sp 0 t 2 r) ^ 2 / 2) + … ≤ min (F (ell t b)) (F (qc t))
    split_ifs at H ⊢ with t0
    --> t0 : t = 0
    --> H : 0 ≤ min (F (ell t b)) (F (qc t)) + gam * charge * lr om (b ^ 2) + 3 * splo 0 t (-1) a b - (3 * sp 0 t 2 a) ^ 2 / 2 - gam * charge * (4.5 - 3 * a / rad 0) / rad 0
    --> ⊢ … + eta * b1 (tipS tip (rad 0)) r ≤ min (F (ell t b)) (F (qc t))
    · have t1 := mul_le_mul_of_nonneg_left (tip_in (A := tip) (by unfold tip; positivity) (f2 h).2.1 hr (by subst t0; exact k.trans_le r3)).2 e0.le
      --> t1 : eta * (b1 (tipS tip (rad 0)) r + tip / r) ≤ eta * (tip * (4.5 - 3 * r / rad 0) / rad 0)
      have e : eta * tip = gam * charge := by unfold tip; /-> ⊢ eta * (gam * charge / eta) = gam * charge -/ field_simp
      have := (f2 h).1
      --> this : 0 < rad 0
      have t2 : gam * charge * (4.5 - 3 * r / rad 0) / rad 0 ≤ gam * charge * (4.5 - 3 * a / rad 0) / rad 0 := by gcongr
      have : 0 ≤ 3 * sp 0 t 2 r / (2 * r) := by positivity
      simp only [mul_add eta, ← mul_div_assoc, ← mul_assoc, e] at t1
      --> t1 : eta * b1 (tipS tip (rad 0)) r + gam * charge / r ≤ gam * charge * (4.5 - 3 * r / rad 0) / rad 0
      rw [mul_sub, mul_one_div]; /-> ⊢ gam * charge / r - gam * charge * lr om (r ^ 2) + … + eta * b1 (tipS tip (rad 0)) r ≤ min (F (ell t b)) (F (qc t)) -/ linarith
    --> t0 : ¬t = 0
    --> H : 0 ≤ min (a * (min (F (ell t b)) (F (qc t)) + gam * charge * lr om (b ^ 2) + 3 * splo 0 t (-1) a b - (3 * sp 0 t 2 a) ^ 2 / 2)) (b * (min (F (ell t b)) (F (qc t)) + gam * charge * lr om (b ^ 2) + 3 * splo 0 t (-1) a b - (3 * sp 0 t 2 a) ^ 2 / 2)) - (gam * charge - 3 * sp 0 t 2 b / 2)
    --> ⊢ … + eta * b1 (tipS 0 (rad 0)) r ≤ min (F (ell t b)) (F (qc t))
    · obtain ⟨u, v, hu, hv, uv, e⟩ := between ar rb
      --> u v : ℝ;  hu : 0 ≤ u;  hv : 0 ≤ v;  uv : u + v = 1;  e : u * a + v * b = r
      have := mix hu hv uv (sub_nonneg.1 H)
      --> this : gam * charge - 3 * sp 0 t 2 b / 2 ≤ u * (a * (min (F (ell t b)) (F (qc t)) + gam * charge * lr om (b ^ 2) + 3 * splo 0 t (-1) a b - (3 * sp 0 t 2 a) ^ 2 / 2)) + v * (b * (min (F (ell t b)) (F (qc t)) + gam * charge * lr om (b ^ 2) + 3 * splo 0 t (-1) a b - (3 * sp 0 t 2 a) ^ 2 / 2))
      rw [← mul_assoc, ← mul_assoc, ← add_mul, e] at this
      --> this : gam * charge - 3 * sp 0 t 2 b / 2 ≤ r * …
      grw [(sp_anti h ht 0 2 hr.le rb).2] at this
      --> this : gam * charge - 3 * sp 0 t 2 r / 2 ≤ …
      rw [← div_le_iff₀' hr] at this
      --> this : (gam * charge - 3 * sp 0 t 2 r / 2) / r ≤ … - (3 * sp 0 t 2 a) ^ 2 / 2
      rw [z]; /-> ⊢ … + eta * 0 ≤ min (F (ell t b)) (F (qc t)) -/ linear_combination this + x1 + 3 * x2 + 9 / 2 * x3
  --> ⊢ min (F (ell t b)) (F (qc t)) ≤ F q
  · obtain ⟨u, v, hu, hv, uv, e⟩ := between (l2.trans q0) (q2 (k.le.trans (f27 h t ht).1))
    --> u v : ℝ;  hu : 0 ≤ u;  hv : 0 ≤ v;  uv : u + v = 1;  e : u * ell t b + v * qc t = q
    refine (mix hu hv uv le_rfl).trans_eq ?_
    --> ⊢ u * F (ell t b) + v * F (qc t) = F q
    simp only [← hF, spare]; rw [← e, eq_sub_of_add_eq uv]; ring
  --> ⊢ F q ≤ spare q (G 0 (fn 0 (6 + t)) (r ^ 2)) (G 0 (fn 2 (6 + t)) (r ^ 2)) (G 0 (fn 3 (6 + t)) (r ^ 2)) (sp 1 t 2 r) (ell t r) (ell t r)
  · rw [← hF, spare, spare]
    --> ⊢ (1 - q) * glo (fn 0 (6 + t)) (a ^ 2) (b ^ 2) + sp 1 t 2 b * (q - ell t a) / (1 - ell t b) - (1 - q / qm) * ghi (fn 2 (6 + t)) (a ^ 2) (b ^ 2) - q / qm * ghi (fn 3 (6 + t)) (a ^ 2) (b ^ 2) - ell t a * (own1 + own2 * q) ≤ (1 - q) * G 0 (fn 0 (6 + t)) (r ^ 2) + sp 1 t 2 r * (q - ell t r) / (1 - ell t r) - (1 - q / qm) * G 0 (fn 2 (6 + t)) (r ^ 2) - q / qm * G 0 (fn 3 (6 + t)) (r ^ 2) - ell t r * (own1 + own2 * q)
    have a1 := mul_le_mul_of_nonneg_left (M (fn 0 (6 + t))).1 (by linarith : 0 ≤ 1 - q)
    --> a1 : (1 - q) * glo (fn 0 (6 + t)) (a ^ 2) (b ^ 2) ≤ (1 - q) * G 0 (fn 0 (6 + t)) (r ^ 2)
    have a2 := mul_le_mul_of_nonneg_left (M (fn 2 (6 + t))).2 u1
    --> a2 : (1 - q / qm) * G 0 (fn 2 (6 + t)) (r ^ 2) ≤ (1 - q / qm) * ghi (fn 2 (6 + t)) (a ^ 2) (b ^ 2)
    have a3 := mul_le_mul_of_nonneg_left (M (fn 3 (6 + t))).2 u0
    --> a3 : q / qm * G 0 (fn 3 (6 + t)) (r ^ 2) ≤ q / qm * ghi (fn 3 (6 + t)) (a ^ 2) (b ^ 2)
    have a4 := mul_le_mul_of_nonneg_right l1 (by positivity : 0 ≤ own1 + own2 * q)
    --> a4 : ell t r * (own1 + own2 * q) ≤ ell t a * (own1 + own2 * q)
    have p : 0 < 1 - ell t r := by simp [ell, Real.exp_pos]
    have a5 : sp 1 t 2 b * (q - ell t a) / (1 - ell t b) ≤ sp 1 t 2 r * (q - ell t r) / (1 - ell t r) :=
      div_le_div₀ (mul_nonneg (s0.trans s1) (by linarith)) (by nlinarith) p (by linarith)
    linarith

def ovl (t u : ℕ) (x z : Space) : ℝ := sp 1 t 2 ‖x‖ * ell u ‖z‖ + sp 1 u 2 ‖z‖ * ell t ‖x‖ + cross (spl 0 t) (spl 0 u) x z

lemma lap_ok {u k i} (hu : u < nt) {x w : Space} {c c0 c1 : ℝ} (hc : inner ℝ x w = ‖x‖ * ‖w‖ * c) (x0 : 0 < ‖x‖) (xz : ‖x‖ * rad u ≤ ‖x - w‖ * rad t)
    (i0 : 0 ≤ rn t i) (i1 : rn t i ≤ ‖x‖) (i2 : ‖x‖ ≤ rn t (i + 1)) (k0 : 0 ≤ edge k) (k1 : edge k ≤ ‖w‖) (k2 : ‖w‖ ≤ edge (k + 1))
    (h0 : c0 ≤ c) (h1 : c ≤ c1) (h2 : c1 ≤ 1) {lo} (hl : near t u (rn t i) (rn t (i + 1)) (edge k) c1 = lo) :
    0 ≤ lo ∧ lo ≤ ‖x - w‖ ∧ max 0 (ovl t u x (x - w)) ≤ lapc t u k i c0 lo := by
  have e : ‖x - w‖ ^ 2 = |‖w‖ - ‖x‖| ^ 2 + 2 * ‖x‖ * ‖w‖ * (1 - c) := by rw [norm_sub_sq_real, hc, sq_abs]; /-> ⊢ ‖x‖ ^ 2 - 2 * (‖x‖ * ‖w‖ * c) + ‖w‖ ^ 2 = (‖w‖ - ‖x‖) ^ 2 + 2 * ‖x‖ * ‖w‖ * (1 - c) -/ ring
  have rt := (f12 h t ht).1; have ru := (f12 h u hu).1
  --> rt : 0 < rad t;  ru : 0 < rad u
  rw [← div_le_iff₀ rt] at xz
  --> xz : ‖x‖ * rad u / rad t ≤ ‖x - w‖
  have xz' : rn t i * rad u / rad t ≤ ‖x - w‖ := le_trans (by gcongr) xz
  have l0 : 0 ≤ lo := hl ▸ le_max_of_le_left (by positivity)
  have l1 : lo ≤ ‖x - w‖ := hl ▸ max_le xz' ((Real.sqrt_le_left (norm_nonneg _)).2 (by
    --> ⊢ max (edge k - rn t (i + 1)) 0 ^ 2 + 2 * rn t i * edge k * (1 - c1) ≤ ‖x - w‖ ^ 2
    rw [e]; have := sub_nonneg.2 h2; gcongr ?_ ^ 2 + 2 * ?_ * ?_ * (1 - ?_); /-> this : 0 ≤ 1 - c1  ⊢ max (edge k - rn t (i + 1)) 0 ≤ |‖w‖ - ‖x‖| -/ exact max_le (by linarith [le_abs_self (‖w‖ - ‖x‖)]) (abs_nonneg _)))
  have l2 : ‖x - w‖ ≤ √(max (edge (k + 1) - rn t i) (rn t (i + 1) - edge k) ^ 2 + 2 * rn t (i + 1) * edge (k + 1) * (1 - c0)) := Real.le_sqrt_of_sq_le (by
    --> ⊢ ‖x - w‖ ^ 2 ≤ max (edge (k + 1) - rn t i) (rn t (i + 1) - edge k) ^ 2 + 2 * rn t (i + 1) * edge (k + 1) * (1 - c0)
    rw [e]; have := sub_nonneg.2 (h1.trans h2); have := x0.le.trans i2; have := (norm_nonneg _).trans k2
    --> this✝¹ : 0 ≤ 1 - c;  this✝ : 0 ≤ rn t (i + 1);  this : 0 ≤ edge (k + 1)
    --> ⊢ |‖w‖ - ‖x‖| ^ 2 + 2 * ‖x‖ * ‖w‖ * (1 - c) ≤ …
    gcongr ?_ ^ 2 + 2 * ?_ * ?_ * (1 - ?_); rw [abs_eq_max_neg]; /-> ⊢ max (‖w‖ - ‖x‖) (-(‖w‖ - ‖x‖)) ≤ max (edge (k + 1) - rn t i) (rn t (i + 1) - edge k) -/ exact max_le_max (by linarith) (by linarith))
  refine ⟨l0, l1, ?_⟩
  --> ⊢ max 0 (ovl t u x (x - w)) ≤ lapc t u k i c0 lo
  simp only [lapc, lap, node, Nat.reduceLT, if_true, if_false, ← ell.eq_def]
  generalize √(max (edge (k + 1) - rn t i) (rn t (i + 1) - edge k) ^ 2 + 2 * rn t (i + 1) * edge (k + 1) * (1 - c0)) = hi at l2 ⊢
  --> hi : ℝ;  l2 : ‖x - w‖ ≤ hi  ⊢ (long)
  have n : ‖x‖ - ‖w‖ * c ≤ rn t (i + 1) - min (edge k * c0) (edge (k + 1) * c0) := by
    refine sub_le_sub i2 (le_trans ?_ (mul_le_mul_of_nonneg_left h0 (norm_nonneg _)))
    --> ⊢ min (edge k * c0) (edge (k + 1) * c0) ≤ ‖w‖ * c0
    rcases le_total 0 c0 with s | s
    --> s : 0 ≤ c0
    exacts [min_le_of_left_le (by gcongr), min_le_of_right_le (mul_le_mul_of_nonpos_right k2 s)]
  generalize rn t (i + 1) - min (edge k * c0) (edge (k + 1) * c0) = nu at n ⊢
  --> nu : ℝ;  n : ‖x‖ - ‖w‖ * c ≤ nu
  --> ⊢ max 0 (ovl t u x (x - w)) ≤ if hi < rn t i * rad u / rad t ∨ reach u < lo then 0 else max 0 (sp 1 t 2 (rn t i) * ell u lo + sp 1 u 2 lo * ell t (rn t i) + if nu < 0 then 3 * sp 0 t 2 (rn t (i + 1)) * (3 * sp 0 u 2 hi) * (nu / hi) else 3 * sp 0 t 2 (rn t i) * (3 * sp 0 u 2 lo) * if lo ≤ nu then 1 else nu / lo)
  by_cases z : hi < rn t i * rad u / rad t ∨ reach u < lo
  --> z : hi < rn t i * rad u / rad t ∨ reach u < lo
  · rw [if_pos z]; /-> ⊢ max 0 (ovl t u x (x - w)) ≤ 0 -/ simp [ovl, cross, ell, spl_f, sp_out h hu ((z.resolve_left (by linarith)).le.trans l1)]
  --> z : ¬(hi < rn t i * rad u / rad t ∨ reach u < lo)
  rw [if_neg z, ovl]
  --> ⊢ max 0 (sp 1 t 2 ‖x‖ * ell u ‖x - w‖ + sp 1 u 2 ‖x - w‖ * ell t ‖x‖ + cross (spl 0 t) (spl 0 u) x (x - w)) ≤ …
  have mm {a b c d : ℝ} (x : 0 ≤ a ∧ a ≤ b) (y : 0 ≤ c ∧ c ≤ d) : 0 ≤ a * c ∧ a * c ≤ b * d := ⟨mul_nonneg x.1 y.1, mul_le_mul x.2 y.2 y.1 (x.1.trans x.2)⟩
  have m3 : (0 : ℝ) ≤ 3 ∧ (3 : ℝ) ≤ 3 := by norm_num
  refine max_le_max le_rfl (add_le_add (add_le_add (mm (sp_anti h ht 1 2 i0 i1) (ell_anti h hu l0 l1)).2 (mm (sp_anti h hu 1 2 l0 l1) (ell_anti h ht i0 i1)).2) ?_)
  --> ⊢ cross (spl 0 t) (spl 0 u) x (x - w) ≤ …
  have z0 : 0 < ‖x - w‖ := lt_of_lt_of_le (by positivity) xz
  rw [cross, show inner ℝ x (x - w) / (‖x‖ * ‖x - w‖) = (‖x‖ - ‖w‖ * c) / ‖x - w‖ by rw [inner_sub_right, hc, real_inner_self_eq_norm_sq]; field_simp, spl_f, spl_f]
  --> ⊢ 3 * sp 0 t 2 ‖x‖ * (3 * sp 0 u 2 ‖x - w‖) * ((‖x‖ - ‖w‖ * c) / ‖x - w‖) ≤ …
  have up := mm (mm m3 (sp_anti h ht 0 2 i0 i1)) (mm m3 (sp_anti h hu 0 2 l0 l1))
  --> up : 0 ≤ 3 * sp 0 t 2 ‖x‖ * (3 * sp 0 u 2 ‖x - w‖) ∧ 3 * sp 0 t 2 ‖x‖ * (3 * sp 0 u 2 ‖x - w‖) ≤ 3 * sp 0 t 2 (rn t i) * (3 * sp 0 u 2 lo)
  have dn := mm (mm m3 (sp_anti h ht 0 2 x0.le i2)) (mm m3 (sp_anti h hu 0 2 z0.le l2))
  --> dn : 0 ≤ 3 * sp 0 t 2 (rn t (i + 1)) * (3 * sp 0 u 2 hi) ∧ 3 * sp 0 t 2 (rn t (i + 1)) * (3 * sp 0 u 2 hi) ≤ 3 * sp 0 t 2 ‖x‖ * (3 * sp 0 u 2 ‖x - w‖)
  refine (mul_le_mul_of_nonneg_left (show _ ≤ min 1 (nu / ‖x - w‖) from le_min ((div_le_one z0).2 ?_) (by gcongr)) up.1).trans ?_
  --> ⊢ ‖x‖ - ‖w‖ * c ≤ ‖x - w‖
  · have := real_inner_le_norm x (x - w)
    --> this : inner ℝ x (x - w) ≤ ‖x‖ * ‖x - w‖
    rw [inner_sub_right, hc, real_inner_self_eq_norm_sq] at this
    --> this : ‖x‖ ^ 2 - ‖x‖ * ‖w‖ * c ≤ ‖x‖ * ‖x - w‖
    exact le_of_mul_le_mul_left (by linarith) x0
  --> ⊢ … * min 1 (nu / ‖x - w‖) ≤ …
  split_ifs with s1 s2
  --> s1 : nu < 0
  --> ⊢ 3 * sp 0 t 2 ‖x‖ * (3 * sp 0 u 2 ‖x - w‖) * min 1 (nu / ‖x - w‖) ≤ 3 * sp 0 t 2 (rn t (i + 1)) * (3 * sp 0 u 2 hi) * (nu / hi)
  · have : nu / ‖x - w‖ ≤ nu / hi := mul_le_mul_of_nonpos_left (inv_anti₀ z0 l2) s1.le
    exact (mul_le_mul_of_nonneg_left (min_le_of_right_le this) up.1).trans (mul_le_mul_of_nonpos_right dn.2 (div_nonpos_of_nonpos_of_nonneg s1.le (z0.le.trans l2)))
  --> s1 : ¬nu < 0;  s2 : lo ≤ nu
  --> ⊢ 3 * sp 0 t 2 ‖x‖ * (3 * sp 0 u 2 ‖x - w‖) * min 1 (nu / ‖x - w‖) ≤ 3 * sp 0 t 2 (rn t i) * (3 * sp 0 u 2 lo) * 1
  · exact (mul_le_mul_of_nonneg_left (min_le_left _ _) up.1).trans (by simpa using up.2)
  --> s1 : ¬nu < 0;  s2 : ¬lo ≤ nu  ⊢ … ≤ … * (nu / lo)
  · exact (mul_le_mul_of_nonneg_left (min_le_right _ _) up.1).trans (mm up ⟨div_nonneg (not_lt.1 s1) z0.le, div_le_div_of_nonneg_left (not_lt.1 s1) (by linarith) l1⟩).2
end

variable {κ : Type} [Fintype κ] [DecidableEq κ]

/-- Each nucleus has the highest type that its neighbours allow. -/
structure Typed (R : κ → Space) where
  t : κ → ℕ
  k : κ → κ → ℕ
  ht : ∀ a, t a < nt
  ks : ∀ a b, k b a = k a b
  hk : ∀ a b, k a b ≤ nb ∧ edge (k a b) ≤ ‖R a - R b‖ ∧ (k a b < nb → ‖R a - R b‖ < edge (k a b + 1))
  adm : ∀ a, ∑ b ∈ univ.erase a, crowd (t a) (t b) (k a b) ≤ 1
  full : ∀ a, pay (t a) ≤ ∑ b ∈ univ.erase a, pay (t a) * min 1 (crowd (t a + 1) (t b) (k a b))

lemma typed (h : Facts) (R : κ → Space) : Nonempty (Typed R) := by
  classical
  choose! k hk using fun r (hr : 0 ≤ r) => locate edge ((f15 h).1.le.trans hr) nb
  --> k : ℝ → ℕ;  hk : ∀ (r : ℝ), 0 ≤ r → k r ≤ nb ∧ edge (k r) ≤ r ∧ (k r < nb → r < edge (k r + 1))
  have K (a b) := hk _ (norm_nonneg (R a - R b))
  --> K : ∀ (a b : κ), k ‖R a - R b‖ ≤ nb ∧ edge (k ‖R a - R b‖) ≤ ‖R a - R b‖ ∧ (k ‖R a - R b‖ < nb → ‖R a - R b‖ < edge (k ‖R a - R b‖ + 1))
  have C {t u} (ht : t < nt) (hu : u < nt) (a b) := (f16 h t ht u hu).2.2.2 _ (Nat.lt_succ_of_le (K a b).1)
  --> C : ∀ {t u : ℕ}, t < nt → u < nt → ∀ (a b : κ), crowd 0 u (k ‖R a - R b‖) = 0 ∧ 0 ≤ crowd t u (k ‖R a - R b‖) ∧ crowd t (u + 1) (k ‖R a - R b‖) ≤ crowd t u (k ‖R a - R b‖)
  have n0 := (f1 h).2.1
  --> n0 : 0 < nt
  obtain ⟨t, ht, mx⟩ := exists_max_image {t : κ → Fin nt | ∀ a, ∑ b ∈ univ.erase a, crowd (t a) (t b) (k ‖R a - R b‖) ≤ 1} (fun t => ∑ a, (t a).val)
    ⟨fun _ => ⟨0, n0⟩, by simp only [mem_filter, (C n0 n0 _ _).1]; /-> ⊢ (fun x => ⟨0, n0⟩) ∈ univ ∧ ∀ (a : κ), ∑ x ∈ univ.erase a, 0 ≤ 1 -/ simp⟩
  --> t : κ → Fin nt
  --> ht : t ∈ {t | ∀ (a : κ), ∑ b ∈ univ.erase a, crowd (↑(t a)) (↑(t b)) (k ‖R a - R b‖) ≤ 1}
  --> mx : ∀ x' ∈ {t | ∀ (a : κ), ∑ b ∈ univ.erase a, crowd (↑(t a)) (↑(t b)) (k ‖R a - R b‖) ≤ 1}, ∑ a, ↑(x' a) ≤ ∑ a, ↑(t a)
  simp only [mem_filter, mem_univ, true_and] at ht mx
  --> ht : ∀ (a : κ), ∑ b ∈ univ.erase a, crowd (↑(t a)) (↑(t b)) (k ‖R a - R b‖) ≤ 1
  --> mx : ∀ (x' : κ → Fin nt), (∀ (a : κ), ∑ b ∈ univ.erase a, crowd (↑(x' a)) (↑(x' b)) (k ‖R a - R b‖) ≤ 1) → ∑ a, ↑(x' a) ≤ ∑ a, ↑(t a)
  refine ⟨(t ·), fun a b => k ‖R a - R b‖, fun a => (t a).2, fun a b => by rw [norm_sub_rev], K, ht, fun a => ?_⟩
  --> a : κ
  --> ⊢ pay ↑(t a) ≤ ∑ b ∈ univ.erase a, pay ↑(t a) * min 1 (crowd (↑(t a) + 1) (↑(t b)) (k ‖R a - R b‖))
  by_cases top : (t a).val = nt - 1; /-> top : ↑(t a) = nt - 1 -/ simp [top, (f15 h).2.1]
  --> top : ¬↑(t a) = nt - 1
  have lt : (t a).val + 1 < nt := by have := (t a).2; /-> this : ↑(t a) < nt -/ omega
  rw [← mul_sum]; refine le_mul_of_one_le_right (f16 h _ (t a).2 0 n0).1 ?_
  --> ⊢ 1 ≤ ∑ i ∈ univ.erase a, min 1 (crowd (↑(t a) + 1) (↑(t i)) (k ‖R a - R i‖))
  by_contra! small
  --> small : ∑ i ∈ univ.erase a, min 1 (crowd (↑(t a) + 1) (↑(t i)) (k ‖R a - R i‖)) < 1  ⊢ False
  have := mx (Function.update t a ⟨_, lt⟩) fun c => by
    --> c : κ
    --> ⊢ ∑ b ∈ univ.erase c, crowd (↑(Function.update t a ⟨↑(t a) + 1, lt⟩ c)) (↑(Function.update t a ⟨↑(t a) + 1, lt⟩ b)) (k ‖R c - R b‖) ≤ 1
    by_cases e : c = a
    --> e : c = a
    · subst e
      --> top : ¬↑(t c) = nt - 1;  lt : ↑(t c) + 1 < nt
      --> small : ∑ i ∈ univ.erase c, min 1 (crowd (↑(t c) + 1) (↑(t i)) (k ‖R c - R i‖)) < 1
      --> ⊢ ∑ b ∈ univ.erase c, crowd (↑(Function.update t c ⟨↑(t c) + 1, lt⟩ c)) (↑(Function.update t c ⟨↑(t c) + 1, lt⟩ b)) (k ‖R c - R b‖) ≤ 1
      refine le_trans (sum_le_sum fun b hb => ?_) small.le
      --> b : κ;  hb : b ∈ univ.erase c  ⊢ … ≤ min 1 (crowd (↑(t c) + 1) (↑(t b)) (k ‖R c - R b‖))
      have := (single_le_sum (fun b _ => le_min zero_le_one (C lt (t b).2 c b).2.1) hb).trans_lt small
      --> this : min 1 (crowd (↑(t c) + 1) (↑(t b)) (k ‖R c - R b‖)) < 1
      simp [ne_of_mem_erase hb] at this ⊢; /-> this : crowd (↑(t c) + 1) (↑(t b)) (k ‖R c - R b‖) < 1  ⊢ crowd (↑(t c) + 1) (↑(t b)) (k ‖R c - R b‖) ≤ 1 -/ exact this.le
    --> e : ¬c = a
    · refine le_trans (sum_le_sum fun b _ => ?_) (ht c)
      --> b : κ;  x✝ : b ∈ univ.erase c  ⊢ … ≤ crowd (↑(t c)) (↑(t b)) (k ‖R c - R b‖)
      by_cases f : b = a
      --> f : b = a
      · simpa [e, f] using (C (t c).2 (t a).2 c a).2.2
      --> f : ¬b = a
      · simp [e, f]
  --> this : ∑ a_1, ↑(Function.update t a ⟨↑(t a) + 1, lt⟩ a_1) ≤ ∑ a, ↑(t a)
  exact this.not_gt (sum_lt_sum (fun b _ => by by_cases f : b = a <;> simp [f]) ⟨a, mem_univ _, by simp⟩)

variable {R : κ → Space} (T : Typed R) (h : Facts)

def Typed.S (a : κ) : Spl := spl 0 (T.t a)

lemma Typed.out_eq (y) : out R T.S y = Real.exp (-∑ a, 2 * sp 0 (T.t a) 3 ‖y - R a‖) := by
  rw [out, ← Real.exp_nat_mul, ← mul_sum]; /-> ⊢ Real.exp (↑2 * -del R T.S y) = Real.exp (-(2 * ∑ i, sp 0 (T.t i) 3 ‖y - R i‖)) -/ simp [del, Typed.S, spl_f]

include h
lemma Typed.c0 (a b) : 0 ≤ crowd (T.t a) (T.t b) (T.k a b) := ((f16 h _ (T.ht a) _ (T.ht b)).2.2.2 _ (Nat.lt_succ_of_le (T.hk a b).1)).2.1
lemma Typed.c1 {a b} (e : b ≠ a) : ¬1 < crowd (T.t a) (T.t b) (T.k a b) :=
  ((single_le_sum (fun b _ => T.c0 h a b) (mem_erase.2 ⟨e, mem_univ _⟩)).trans (T.adm a)).not_gt
lemma Typed.c2 {a b} (e : b ≠ a) : ¬1 < crowd (T.t b) (T.t a) (T.k a b) := T.ks a b ▸ T.c1 h e.symm
lemma Typed.gap_le {a y i} (i2 : ‖y - R a‖ ≤ rn (T.t a) (i + 1)) (b) : gap (T.t a) i (T.k a b) ≤ ‖y - R b‖ :=
  max_le (by linarith [(T.hk a b).2.1, tri y (R a) (R b)]) (norm_nonneg _)

lemma Typed.zloc_le (y) : ∑ a, 2 * sp 0 (T.t a) 3 ‖y - R a‖ ≤ zm ∧ ∀ b, ‖y - R b‖ ≤ rq (T.t b) → ∑ a, 2 * sp 0 (T.t a) 3 ‖y - R a‖ ≤ zc (T.t b) := by
  have z0 := (f15 h).2.2.1
  --> z0 : 0 ≤ zm
  rcases isEmpty_or_nonempty κ with e | e; /-> e : IsEmpty κ -/ simpa
  --> e : Nonempty κ
  obtain ⟨a, -, ha⟩ := exists_max_image univ (fun a => 2 * sp 0 (T.t a) 3 ‖y - R a‖ * Numerics.rank (T.t a)) univ_nonempty
  --> a : κ
  --> ha : ∀ x' ∈ univ, 2 * sp 0 (T.t x') 3 ‖y - R x'‖ * rank (T.t x') ≤ 2 * sp 0 (T.t a) 3 ‖y - R a‖ * rank (T.t a)
  replace ha (b hb) := (le_div_iff₀ (f27 h _ (T.ht b)).2.1).2 (ha b hb)
  --> ha : ∀ b ∈ univ, 2 * sp 0 (T.t b) 3 ‖y - R b‖ ≤ 2 * sp 0 (T.t a) 3 ‖y - R a‖ * rank (T.t a) / rank (T.t b)
  rcases le_or_gt (rad (T.t a)) ‖y - R a‖ with k | k
  --> k : rad (T.t a) ≤ ‖y - R a‖
  · have := sum_nonpos fun b hb => (ha b hb).trans (by simp [sp_off h (T.ht a) k])
    --> this : ∑ i, 2 * sp 0 (T.t i) 3 ‖y - R i‖ ≤ 0
    exact ⟨this.trans z0, fun b _ => this.trans (f26 h _ (T.ht b)).2.1⟩
  --> k : ‖y - R a‖ < rad (T.t a)
  obtain ⟨i, i0, i1, i2, i3⟩ := ring_at h (T.ht a) (norm_nonneg _) (k.trans_le (f12 h _ (T.ht a)).2.2.2.1)
  --> i : ℕ;  i0 : i < nr;  i1 : 0 ≤ rn (T.t a) i;  i2 : rn (T.t a) i ≤ ‖y - R a‖
  --> i3 : ‖y - R a‖ ≤ rn (T.t a) (i + 1)
  obtain ⟨-, -, ⟨z1, z2, z3⟩, H⟩ := (f19 h i i0 _ (T.ht a)).resolve_left (by linarith)
  --> z1 : 2 * sp 0 (T.t a) 3 (rn (T.t a) i) ≤ zloc (T.t a) i;  z2 : zloc (T.t a) i ≤ zm
  --> z3 : zloc (T.t a) i ≤ zc (T.t a)
  replace H {b} (e : b ≠ a) := (((H _ (T.ht b) _ (Nat.lt_succ_of_le (T.hk a b).1)).resolve_left (T.c1 h e)).resolve_left (T.c2 h e)).1
  --> H : ∀ {b : κ}, b ≠ a → min (2 * sp 0 (T.t a) 3 (rn (T.t a) i) * rank (T.t a) / rank (T.t b)) (2 * sp 0 (T.t b) 3 (gap (T.t a) i (T.k a b))) ≤ crowd (T.t a) (T.t b) (T.k a b) * (zloc (T.t a) i - 2 * sp 0 (T.t a) 3 (rn (T.t a) i)) ∧ (rq (T.t b) < gap (T.t a) i (T.k a b) ∨ zloc (T.t a) i ≤ zc (T.t b))
  have m := (sp_anti h (T.ht a) 0 3 i1 i2).2
  --> m : sp 0 (T.t a) 3 ‖y - R a‖ ≤ sp 0 (T.t a) 3 (rn (T.t a) i)
  have := sum_le_sum fun b (hb : b ∈ univ.erase a) => le_trans (a := 2 * sp 0 (T.t b) 3 ‖y - R b‖)
    (le_min ((ha b (mem_univ _)).trans (by have := (f27 h _ (T.ht a)).2.1; have := (f27 h _ (T.ht b)).2.1; gcongr)) (by linarith [(sp_anti h (T.ht b) 0 3 (a := gap (T.t a) i (T.k a b)) (le_max_right _ _) (T.gap_le h i3 b)).2]))
    (H (ne_of_mem_erase hb)).1
  --> this : ∑ i ∈ univ.erase a, 2 * sp 0 (T.t i) 3 ‖y - R i‖ ≤ ∑ i_1 ∈ univ.erase a, crowd (T.t a) (T.t i_1) (T.k a i_1) * (zloc (T.t a) i - 2 * sp 0 (T.t a) 3 (rn (T.t a) i))
  rw [← sum_mul] at this
  --> this : … ≤ (∑ i ∈ univ.erase a, crowd (T.t a) (T.t i) (T.k a i)) * …
  have L : ∑ a, 2 * sp 0 (T.t a) 3 ‖y - R a‖ ≤ zloc (T.t a) i := by rw [← add_sum_erase _ _ (mem_univ a)]; /-> ⊢ 2 * sp 0 (T.t a) 3 ‖y - R a‖ + ∑ x ∈ univ.erase a, 2 * sp 0 (T.t x) 3 ‖y - R x‖ ≤ zloc (T.t a) i -/ nlinarith [T.adm a]
  refine ⟨L.trans z2, fun b hb => L.trans ?_⟩
  --> b : κ;  hb : ‖y - R b‖ ≤ rq (T.t b)  ⊢ zloc (T.t a) i ≤ zc (T.t b)
  by_cases e : b = a; /-> e : b = a -/ rwa [e]
  --> e : ¬b = a
  exact (H e).2.resolve_left ((T.gap_le h i3 b).trans hb).not_gt

lemma Typed.zmax (y) : ∑ a, 2 * sp 0 (T.t a) 3 ‖y - R a‖ ≤ zm := (T.zloc_le h y).1

lemma Typed.share_near (y b) (hb : ‖y - R b‖ ≤ rq (T.t b)) : 1 - out R T.S y ≤ qc (T.t b) := by
  rw [T.out_eq]; grw [(T.zloc_le h y).2 b hb]; /-> ⊢ 1 - Real.exp (-zc (T.t b)) ≤ qc (T.t b) -/ linarith [(f26 h _ (T.ht b)).2.2.2.1]

lemma Typed.share (y) : 1 - out R T.S y ≤ qm ∧ 0 ≤ 1 - out R T.S y ∧ ∀ a, ell (T.t a) ‖y - R a‖ ≤ 1 - out R T.S y := by
  have p (a) (_ : a ∈ univ) := mul_nonneg zero_le_two (sp_anti h (T.ht a) 0 3 (norm_nonneg (y - R a)) le_rfl).1
  --> p : ∀ a ∈ univ, 0 ≤ 2 * sp 0 (T.t a) 3 ‖y - R a‖
  rw [T.out_eq]
  --> ⊢ 1 - Real.exp (-∑ a, 2 * sp 0 (T.t a) 3 ‖y - R a‖) ≤ qm ∧ 0 ≤ 1 - Real.exp (-∑ a, 2 * sp 0 (T.t a) 3 ‖y - R a‖) ∧ ∀ (a : κ), ell (T.t a) ‖y - R a‖ ≤ 1 - Real.exp (-∑ a, 2 * sp 0 (T.t a) 3 ‖y - R a‖)
  refine ⟨?_, by simpa using sum_nonneg p, fun a => ?_⟩
  --> ⊢ 1 - Real.exp (-∑ a, 2 * sp 0 (T.t a) 3 ‖y - R a‖) ≤ qm
  · grw [T.zmax h y]; /-> ⊢ 1 - Real.exp (-zm) ≤ qm -/ linarith [(f0 h).2.2.2.2.2.2.2.1]
  --> a : κ
  · unfold ell; gcongr; /-> ⊢ 2 * sp 0 (T.t a) 3 ‖y - R a‖ ≤ ∑ a, 2 * sp 0 (T.t a) 3 ‖y - R a‖ -/ exact single_le_sum p (mem_univ a)

lemma Typed.union (y) (s : Finset κ) : 1 - Real.exp (-∑ a ∈ s, 2 * sp 0 (T.t a) 3 ‖y - R a‖) ≤ ∑ a ∈ s, ell (T.t a) ‖y - R a‖ := by
  have p (a) := (ell_anti h (T.ht a) (norm_nonneg (y - R a)) le_rfl).1
  --> p : ∀ (a : κ), 0 ≤ ell (T.t a) ‖y - R a‖
  induction s using Finset.induction_on with
  --> ⊢ 1 - Real.exp (-∑ a ∈ ∅, 2 * sp 0 (T.t a) 3 ‖y - R a‖) ≤ ∑ a ∈ ∅, ell (T.t a) ‖y - R a‖
  | empty => simp
  | insert a s ha ih =>
    --> a : κ;  ha : a ∉ s
    --> ih : 1 - Real.exp (-∑ a ∈ s, 2 * sp 0 (T.t a) 3 ‖y - R a‖) ≤ ∑ a ∈ s, ell (T.t a) ‖y - R a‖
    --> ⊢ 1 - Real.exp (-∑ a ∈ insert a s, 2 * sp 0 (T.t a) 3 ‖y - R a‖) ≤ ∑ a ∈ insert a s, ell (T.t a) ‖y - R a‖
    rw [sum_insert ha, sum_insert ha, neg_add, Real.exp_add]
    --> ⊢ 1 - Real.exp (-(2 * sp 0 (T.t a) 3 ‖y - R a‖)) * Real.exp (-∑ x ∈ s, 2 * sp 0 (T.t x) 3 ‖y - R x‖) ≤ ell (T.t a) ‖y - R a‖ + ∑ x ∈ s, ell (T.t x) ‖y - R x‖
    have := mul_nonneg (p a) (sum_nonneg fun a (_ : a ∈ s) => p a)
    --> this : 0 ≤ ell (T.t a) ‖y - R a‖ * ∑ i ∈ s, ell (T.t i) ‖y - R i‖
    rw [ell] at this ⊢; /-> this : 0 ≤ (1 - Real.exp (-(2 * sp 0 (T.t a) 3 ‖y - R a‖))) * ∑ i ∈ s, ell (T.t i) ‖y - R i‖  ⊢ … ≤ 1 - Real.exp (-(2 * sp 0 (T.t a) 3 ‖y - R a‖)) + ∑ x ∈ s, ell (T.t x) ‖y - R x‖ -/ linarith [mul_le_mul_of_nonneg_left ih (Real.exp_nonneg (-(2 * sp 0 (T.t a) 3 ‖y - R a‖)))]

def Typed.Y (y : Space) (a b : κ) : ℝ := if ‖y - R a‖ * rad (T.t b) ≤ ‖y - R b‖ * rad (T.t a) then max 0 (ovl (T.t a) (T.t b) (y - R a) (y - R b)) else 0

lemma Typed.pair {a b} (e : b ≠ a) : ∃ c, IL c (bond (T.t a) (T.t b) (T.k a b)) ∧ ∀ y, y ≠ R a →
    T.Y y a b * Real.exp (∑ a, 2 * sp 0 (T.t a) 3 ‖y - R a‖) * ∑ a, sp 2 (T.t a) 2 ‖y - R a‖ ≤ c y ∧
    (rad (T.t a) ≤ ‖y - R a‖ → T.Y y a b = 0) ∧
    ∀ i < nr, rn (T.t a) i ≤ ‖y - R a‖ → ‖y - R a‖ ≤ rn (T.t a) (i + 1) → T.Y y a b ≤ crowd (T.t a) (T.t b) (T.k a b) * ups (T.t a) i := by
  have ta := T.ht a; have tb := T.ht b
  --> ta : T.t a < nt;  tb : T.t b < nt
  obtain ⟨k1, k2, k3⟩ := T.hk a b
  --> k1 : T.k a b ≤ nb;  k2 : edge (T.k a b) ≤ ‖R a - R b‖
  --> k3 : T.k a b < nb → ‖R a - R b‖ < edge (T.k a b + 1)
  have Z (y) : T.Y y a b = 0 ∨ T.t a ≠ 0 ∧ ‖y - R a‖ * rad (T.t b) ≤ ‖y - R b‖ * rad (T.t a) ∧ ‖y - R a‖ < rad (T.t a) ∧ ‖y - R b‖ < reach (T.t b) := by
    refine or_iff_not_imp_left.2 fun n => ⟨?_, ?_, ?_, ?_⟩ <;> contrapose! n
    --> n : T.t a = 0  ⊢ T.Y y a b = 0
    · have z (w k r) (hw : w < 2) : sp w 0 k r = 0 := sum_eq_zero fun j hj => by simp [f20 h w hw j (mem_range.1 hj)]
      simp [Y, ovl, cross, ell, spl_f, n, z]
    --> n : ‖y - R b‖ * rad (T.t a) < ‖y - R a‖ * rad (T.t b)  ⊢ T.Y y a b = 0
    · exact if_neg n.not_ge
    --> n : rad (T.t a) ≤ ‖y - R a‖  ⊢ T.Y y a b = 0
    · refine ite_eq_right_iff.2 fun c => ?_
      --> c : ‖y - R a‖ * rad (T.t b) ≤ ‖y - R b‖ * rad (T.t a)
      --> ⊢ max 0 (ovl (T.t a) (T.t b) (y - R a) (y - R b)) = 0
      have m : rad (T.t b) ≤ ‖y - R b‖ := by nlinarith [(f12 h _ ta).1, (f12 h _ tb).1]
      simp [ovl, cross, ell, spl_f, sp_off h ta n, sp_off h tb m]
    --> n : reach (T.t b) ≤ ‖y - R b‖  ⊢ T.Y y a b = 0
    · simp [Y, ovl, cross, ell, spl_f, sp_out h tb n]
  have U (i) (hi : i < nr) := mul_nonneg (T.c0 h a b) (f17 h i hi _ ta).1
  --> U : ∀ i < nr, 0 ≤ crowd (T.t a) (T.t b) (T.k a b) * ups (T.t a) i
  have H (k0) := ((f21 h (T.k a b) k0 _ ta _ tb).resolve_left (T.c1 h e)).resolve_left (T.c2 h e)
  by_cases z : ∀ y, T.Y y a b = 0
  --> z : ∀ (y : Space), T.Y y a b = 0
  · refine ⟨fun _ => 0, ⟨by simp, ?_⟩, fun y _ => by simp +contextual [z, U]⟩
    --> ⊢ ∫ (y : Space), (fun x => 0) y ≤ bond (T.t a) (T.t b) (T.k a b)
    rcases k1.lt_or_eq with k0 | k0
    --> k0 : T.k a b < nb
    · simpa using (H k0).1
    --> k0 : T.k a b = nb
    · simp [k0, (f16 h _ ta _ tb).2.2.1]
  --> z : ¬∀ (y : Space), T.Y y a b = 0
  obtain ⟨y, hy⟩ := not_forall.1 z
  --> y : Space;  hy : ¬T.Y y a b = 0
  obtain ⟨t0, y1, y2, y3⟩ := (Z y).resolve_left hy
  --> t0 : T.t a ≠ 0;  y1 : ‖y - R a‖ * rad (T.t b) ≤ ‖y - R b‖ * rad (T.t a);  y2 : ‖y - R a‖ < rad (T.t a)
  --> y3 : ‖y - R b‖ < reach (T.t b)
  have y4 := tri y (R a) (R b)
  --> y4 : ‖R a - R b‖ ≤ ‖y - R a‖ + ‖y - R b‖
  have k0 : T.k a b < nb := k1.lt_of_ne fun k => by rw [k] at k2; /-> k2 : edge nb ≤ ‖R a - R b‖;  k : T.k a b = nb  ⊢ False -/ linarith [(f12 h _ tb).2.2.1, (f12 h _ ta).2.2.1, (f27 h _ ta).2.2.1]
  obtain ⟨n0, tot, cs⟩ := ((H k0).2.resolve_left t0).resolve_left (by linarith)
  --> n0 : 0 < sectors (T.t a) (T.t b) (T.k a b)
  --> tot : total (T.t a) (T.t b) (T.k a b) (sectors (T.t a) (T.t b) (T.k a b)) ≤ bond (T.t a) (T.t b) (T.k a b)
  --> cs : ∀ i < nr, rad (T.t a) ≤ rn (T.t a) i ∨ ∀ l < coarse (T.t a) (T.t b) (T.k a b) + 1, lapc (T.t a) (T.t b) (T.k a b) i (Real.cos (↑(l + 1) * Real.pi / ↑(coarse (T.t a) (T.t b) (T.k a b) + 1))) (near (T.t a) (T.t b) (rn (T.t a) i) (rn (T.t a) (i + 1)) (edge (T.k a b)) (Real.cos (↑l * Real.pi / ↑(coarse (T.t a) (T.t b) (T.k a b) + 1)))) ≤ crowd (T.t a) (T.t b) (T.k a b) * ups (T.t a) i
  clear z hy y1 y2 y3 y4 y H
  generalize sectors (T.t a) (T.t b) (T.k a b) = n at n0 tot
  --> n : ℕ;  n0 : 0 < n;  tot : total (T.t a) (T.t b) (T.k a b) n ≤ bond (T.t a) (T.t b) (T.k a b)
  obtain ⟨θ, hθ, vol⟩ := sector (R a) (R b)
  --> θ : Space → ℝ
  --> hθ : ∀ (y : Space), 0 ≤ θ y ∧ θ y ≤ Real.pi ∧ inner ℝ (y - R a) (R b - R a) = ‖y - R a‖ * ‖R a - R b‖ * Real.cos (θ y)
  --> vol : ∀ (r0 r1 t0 t1 : ℝ), 0 ≤ r0 → r0 ≤ r1 → t0 ≤ t1 → IL ({y | ‖y - R a‖ ∈ Set.Icc r0 r1 ∧ θ y ∈ Set.Icc t0 t1}.indicator 1) ((r1 ^ 2 - r0 ^ 2) * (t1 - t0))
  have P0 (i c d) : 0 ≤ price (T.t a) (T.t b) (T.k a b) i c d := by unfold price; dsimp only; split_ifs <;> simp
  have ang {n : ℕ} (n0 : 0 < n) (y) : ∃ l < n, (l * Real.pi / n ≤ θ y ∧ θ y ≤ (l + 1 : ℕ) * Real.pi / n) ∧
      Real.cos ((l + 1 : ℕ) * Real.pi / n) ≤ Real.cos (θ y) ∧ Real.cos (θ y) ≤ Real.cos (l * Real.pi / n) := by
    obtain ⟨l, l1, l2, l3⟩ := locate (fun l => l * Real.pi / n) (s := θ y) (by simpa using (hθ y).1) (n - 1)
    --> l : ℕ;  l1 : l ≤ n - 1;  l2 : ↑l * Real.pi / ↑n ≤ θ y;  l3 : l < n - 1 → θ y < ↑(l + 1) * Real.pi / ↑n
    have n1 : (0 : ℝ) < n := by positivity
    have l4 : θ y ≤ (l + 1 : ℕ) * Real.pi / n := by
      rcases l1.lt_or_eq with k | k; /-> k : l < n - 1 -/ exact (l3 k).le
      --> k : l = n - 1
      rw [show l + 1 = n by omega, mul_div_cancel_left₀ _ n1.ne']; /-> ⊢ θ y ≤ Real.pi -/ exact (hθ y).2.1
    exact ⟨l, by omega, ⟨l2, l4⟩, Real.cos_le_cos_of_nonneg_of_le_pi (hθ y).1 (by rw [div_le_iff₀' n1]; gcongr; omega) l4,
      Real.cos_le_cos_of_nonneg_of_le_pi (by positivity) (hθ y).2.1 l2⟩
  let A (i l : ℕ) (y : Space) : ℝ := price (T.t a) (T.t b) (T.k a b) i (Real.cos ((l + 1 : ℕ) * Real.pi / n)) (Real.cos (l * Real.pi / n)) *
    {y | ‖y - R a‖ ∈ Set.Icc (rn (T.t a) i) (rn (T.t a) (i + 1)) ∧ θ y ∈ Set.Icc (l * Real.pi / n) ((l + 1 : ℕ) * Real.pi / n)}.indicator 1 y
  have A0 (i l y) : 0 ≤ A i l y := mul_nonneg (P0 _ _ _) (Set.indicator_nonneg (fun _ _ => zero_le_one) _)
  have B0 (i y) : 0 ≤ if rad (T.t a) ≤ rn (T.t a) i then 0 else ∑ l ∈ range n, A i l y := ite_nonneg le_rfl (sum_nonneg fun l _ => A0 i l y)
  refine ⟨fun y => ∑ i ∈ range nr, if rad (T.t a) ≤ rn (T.t a) i then 0 else ∑ l ∈ range n, A i l y, IL.le (IL.sum fun i hi => ?_) tot, fun y hy => ?_⟩
  --> i : ℕ;  hi : i ∈ range nr
  --> ⊢ IL (fun y => if rad (T.t a) ≤ rn (T.t a) i then 0 else ∑ l ∈ range n, A i l y) (if rad (T.t a) ≤ rn (T.t a) i then 0 else (∑ l ∈ range n, price (T.t a) (T.t b) (T.k a b) i ((fun l => Real.cos (↑l * Real.pi / ↑n)) (l + 1)) ((fun l => Real.cos (↑l * Real.pi / ↑n)) l)) * ((rn (T.t a) (i + 1) ^ 2 - rn (T.t a) i ^ 2) * (Real.pi / ↑n)))
  · split_ifs; /-> h✝ : rad (T.t a) ≤ rn (T.t a) i  ⊢ IL (fun y => 0) 0 -/ simp [IL]
    --> h✝ : ¬rad (T.t a) ≤ rn (T.t a) i  ⊢ IL (fun y => ∑ l ∈ range n, A i l y) (… * …)
    obtain ⟨i1, i2, -⟩ := f13 h i (mem_range.1 hi) _ ta
    --> i1 : 0 ≤ rn (T.t a) i;  i2 : rn (T.t a) i ≤ rn (T.t a) (i + 1)
    rw [sum_mul]; simp only [A]
    --> ⊢ IL (fun y => ∑ x ∈ range n, price (T.t a) (T.t b) (T.k a b) i (Real.cos (↑(x + 1) * Real.pi / ↑n)) (Real.cos (↑x * Real.pi / ↑n)) * {y | ‖y - R a‖ ∈ Set.Icc (rn (T.t a) i) (rn (T.t a) (i + 1)) ∧ θ y ∈ Set.Icc (↑x * Real.pi / ↑n) (↑(x + 1) * Real.pi / ↑n)}.indicator 1 y) (∑ x ∈ range n, price (T.t a) (T.t b) (T.k a b) i (Real.cos (↑(x + 1) * Real.pi / ↑n)) (Real.cos (↑x * Real.pi / ↑n)) * …)
    exact IL.sum fun l _ => ((vol _ _ _ _ i1 i2 (by gcongr; omega)).le (le_of_eq (by push_cast; ring))).mul (P0 _ _ _)
  --> hy : y ≠ R a
  --> ⊢ … ≤ (fun y => ∑ i ∈ range nr, if rad (T.t a) ≤ rn (T.t a) i then 0 else ∑ l ∈ range n, A i l y) y ∧ …
  rcases Z y with z | ⟨-, y1, y2, y3⟩
  --> z : T.Y y a b = 0
  · simp +contextual [z, U, sum_nonneg fun i (_ : i ∈ range nr) => B0 i y]
  have L {i} (i0 : i < nr) (i1 i2) {c d} (c1 : c ≤ Real.cos (θ y)) (c2 : Real.cos (θ y) ≤ Real.cos d) :=
    lap_ok h ta (k := T.k a b) tb (x := y - R a) (w := R b - R a) (by rw [norm_sub_rev (R b)]; exact (hθ y).2.2) (by simpa [sub_eq_zero])
      (by simpa) (f13 h i i0 _ ta).1 i1 i2 ((f15 h).2.2.2 _ (by omega)) (by rwa [norm_sub_rev]) (by rw [norm_sub_rev]; exact (k3 k0).le) c1 c2 (Real.cos_le_one _) rfl
  have eY : max 0 (ovl (T.t a) (T.t b) (y - R a) (y - R b)) = T.Y y a b := (if_pos y1).symm
  have Y0 : 0 ≤ T.Y y a b := eY ▸ le_max_left _ _
  simp only [sub_sub_sub_cancel_right, eY] at L
  refine ⟨?_, fun k => by linarith, fun i i0 i1 i2 => ?_⟩; swap
  --> i : ℕ;  i0 : i < nr;  i1 : rn (T.t a) i ≤ ‖y - R a‖;  i2 : ‖y - R a‖ ≤ rn (T.t a) (i + 1)
  · obtain ⟨l, l0, -, c1, c2⟩ := ang (n := coarse (T.t a) (T.t b) (T.k a b) + 1) (by omega) y
    --> l : ℕ;  l0 : l < coarse (T.t a) (T.t b) (T.k a b) + 1
    --> c1 : Real.cos (↑(l + 1) * Real.pi / ↑(coarse (T.t a) (T.t b) (T.k a b) + 1)) ≤ Real.cos (θ y)
    --> c2 : Real.cos (θ y) ≤ Real.cos (↑l * Real.pi / ↑(coarse (T.t a) (T.t b) (T.k a b) + 1))
    exact (L i0 i1 i2 c1 c2).2.2.trans ((cs i i0).resolve_left (by linarith) l l0)
  --> ⊢ T.Y y a b * Real.exp (∑ a, 2 * sp 0 (T.t a) 3 ‖y - R a‖) * ∑ a, sp 2 (T.t a) 2 ‖y - R a‖ ≤ (fun y => ∑ i ∈ range nr, if rad (T.t a) ≤ rn (T.t a) i then 0 else ∑ l ∈ range n, A i l y) y
  obtain ⟨i, i0, i1, i2, i3⟩ := ring_at h ta (norm_nonneg _) (y2.trans_le (f12 h _ ta).2.2.2.1)
  --> i : ℕ;  i0 : i < nr;  i1 : 0 ≤ rn (T.t a) i;  i2 : rn (T.t a) i ≤ ‖y - R a‖
  --> i3 : ‖y - R a‖ ≤ rn (T.t a) (i + 1)
  obtain ⟨l, l0, l1, c1, c2⟩ := ang n0 y
  --> l : ℕ;  l0 : l < n;  l1 : ↑l * Real.pi / ↑n ≤ θ y ∧ θ y ≤ ↑(l + 1) * Real.pi / ↑n
  --> c1 : Real.cos (↑(l + 1) * Real.pi / ↑n) ≤ Real.cos (θ y)
  --> c2 : Real.cos (θ y) ≤ Real.cos (↑l * Real.pi / ↑n)
  refine le_trans ?_ (single_le_sum (fun i _ => B0 i y) (mem_range.2 i0))
  --> ⊢ T.Y y a b * Real.exp (∑ a, 2 * sp 0 (T.t a) 3 ‖y - R a‖) * ∑ a, sp 2 (T.t a) 2 ‖y - R a‖ ≤ if rad (T.t a) ≤ rn (T.t a) i then 0 else ∑ l ∈ range n, A i l y
  rw [if_neg (by linarith)]
  --> ⊢ … ≤ ∑ l ∈ range n, A i l y
  refine le_trans ?_ (single_le_sum (fun l _ => A0 i l y) (mem_range.2 l0))
  --> ⊢ T.Y y a b * Real.exp (∑ a, 2 * sp 0 (T.t a) 3 ‖y - R a‖) * ∑ a, sp 2 (T.t a) 2 ‖y - R a‖ ≤ A i l y
  simp only [A]; rw [Set.indicator_of_mem (by exact ⟨⟨i2, i3⟩, l1⟩), Pi.one_apply, mul_one]
  --> ⊢ … ≤ price (T.t a) (T.t b) (T.k a b) i (Real.cos (↑(l + 1) * Real.pi / ↑n)) (Real.cos (↑l * Real.pi / ↑n))
  obtain ⟨o0, o1, o2⟩ := L i0 i2 i3 c1 c2
  --> o0 : 0 ≤ near (T.t a) (T.t b) (rn (T.t a) i) (rn (T.t a) (i + 1)) (edge (T.k a b)) (Real.cos (↑l * Real.pi / ↑n))
  --> o1 : near (T.t a) (T.t b) (rn (T.t a) i) (rn (T.t a) (i + 1)) (edge (T.k a b)) (Real.cos (↑l * Real.pi / ↑n)) ≤ ‖y - R b‖
  --> o2 : T.Y y a b ≤ lapc (T.t a) (T.t b) (T.k a b) i (Real.cos (↑(l + 1) * Real.pi / ↑n)) (near (T.t a) (T.t b) (rn (T.t a) i) (rn (T.t a) (i + 1)) (edge (T.k a b)) (Real.cos (↑l * Real.pi / ↑n)))
  obtain ⟨v0, z0, -, H⟩ := (f19 h i i0 _ ta).resolve_left (by linarith)
  --> v0 : 0 ≤ backv (T.t a) i;  z0 : 0 ≤ backz (T.t a) i
  replace H (c) (hc : c ≠ a) := (((H _ (T.ht c) _ (Nat.lt_succ_of_le (T.hk a c).1)).resolve_left (T.c1 h hc)).resolve_left (T.c2 h hc)).2.resolve_left t0
  --> H : ∀ (c : κ), c ≠ a → sp 2 (T.t c) 2 (gap (T.t a) i (T.k a c)) ≤ crowd (T.t a) (T.t c) (T.k a c) * backv (T.t a) i ∧ 2 * sp 0 (T.t c) 3 (gap (T.t a) i (T.k a c)) ≤ crowd (T.t a) (T.t c) (T.k a c) * backz (T.t a) i
  have bg {f : κ → ℝ} {x z β} (h1 : f a ≤ x) (h2 : f b ≤ z) (h0 : 0 ≤ β) (h3 : ∀ c, c ≠ a → f c ≤ crowd (T.t a) (T.t c) (T.k a c) * β) :
      ∑ c, f c ≤ x + z + (1 - crowd (T.t a) (T.t b) (T.k a b)) * β := by
    have m : b ∈ univ.erase a := mem_erase.2 ⟨e, mem_univ _⟩
    have p := mul_le_mul_of_nonneg_right (T.adm a) h0
    --> p : (∑ b ∈ univ.erase a, crowd (T.t a) (T.t b) (T.k a b)) * β ≤ 1 * β
    have q := sum_le_sum fun c (hc : c ∈ (univ.erase a).erase b) => h3 c (ne_of_mem_erase (mem_of_mem_erase hc))
    --> q : ∑ i ∈ (univ.erase a).erase b, f i ≤ ∑ i ∈ (univ.erase a).erase b, crowd (T.t a) (T.t i) (T.k a i) * β
    rw [sum_mul, ← add_sum_erase _ _ m] at p
    --> p : crowd (T.t a) (T.t b) (T.k a b) * β + ∑ x ∈ (univ.erase a).erase b, crowd (T.t a) (T.t x) (T.k a x) * β ≤ 1 * β
    rw [← add_sum_erase _ _ (mem_univ a), ← add_sum_erase _ _ m]; /-> ⊢ f a + (f b + ∑ x ∈ (univ.erase a).erase b, f x) ≤ x + z + (1 - crowd (T.t a) (T.t b) (T.k a b)) * β -/ linarith
  simp only [price, node, Nat.reduceLT, if_true, if_false]
  split_ifs with neg; /-> neg : lapc (T.t a) (T.t b) (T.k a b) i (Real.cos (↑(l + 1) * Real.pi / ↑n)) (near (T.t a) (T.t b) (rn (T.t a) i) (rn (T.t a) (i + 1)) (edge (T.k a b)) (Real.cos (↑l * Real.pi / ↑n))) ≤ 0  ⊢ T.Y y a b * Real.exp (∑ a, 2 * sp 0 (T.t a) 3 ‖y - R a‖) * ∑ a, sp 2 (T.t a) 2 ‖y - R a‖ ≤ 0 -/ simp [le_antisymm (o2.trans neg) Y0]
  --> neg : ¬lapc (T.t a) (T.t b) (T.k a b) i (Real.cos (↑(l + 1) * Real.pi / ↑n)) (near (T.t a) (T.t b) (rn (T.t a) i) (rn (T.t a) (i + 1)) (edge (T.k a b)) (Real.cos (↑l * Real.pi / ↑n))) ≤ 0
  --> ⊢ (long)
  have two {x z : ℝ} (k : x ≤ z) : 2 * x ≤ 2 * z := by linarith
  exact le_max_of_le_right (mul_le_mul (mul_le_mul o2 (Real.exp_le_exp.2 <| le_min (T.zmax h y)
    (bg (two (sp_anti h ta 0 3 i1 i2).2) (two (sp_anti h tb 0 3 o0 o1).2) z0 fun c hc => (two (sp_anti h (T.ht c) 0 3 (le_max_right _ _) (T.gap_le h i3 c)).2).trans (H c hc).2))
    (Real.exp_nonneg _) (Y0.trans o2))
    (bg (sp_anti h ta 2 2 i1 i2).2 (sp_anti h tb 2 2 o0 o1).2 v0 fun c hc => (sp_anti h (T.ht c) 2 2 (le_max_right _ _) (T.gap_le h i3 c)).2.trans (H c hc).1)
    (sum_nonneg fun c _ => (sp_anti h (T.ht c) 2 2 (norm_nonneg _) le_rfl).1) (mul_nonneg (Y0.trans o2) (Real.exp_nonneg _)))

/-- The potential that the kinetic energy yields to an electron at `y`, because of the nucleus `a`. -/
def Typed.Q (y : Space) (a : κ) : ℝ := out R T.S y * G 0 (fn 0 (6 + T.t a)) (‖y - R a‖ ^ 2) +
  sp 1 (T.t a) 2 ‖y - R a‖ * (1 - out R T.S y - ell (T.t a) ‖y - R a‖) / (1 - ell (T.t a) ‖y - R a‖) - b1 (T.S a) ‖y - R a‖

lemma Typed.Q_loc : LocallyIntegrable fun y => ∑ a, T.Q y a := by
  refine locallyIntegrable_finsetSum _ fun a _ => .sub (Continuous.locallyIntegrable ?_) (b1_loc _ _)
  --> a : κ;  x✝ : a ∈ univ
  --> ⊢ Continuous fun y => out R T.S y * G 0 (fn 0 (6 + T.t a)) (‖y - R a‖ ^ 2) + sp 1 (T.t a) 2 ‖y - R a‖ * (1 - out R T.S y - ell (T.t a) ‖y - R a‖) / (1 - ell (T.t a) ‖y - R a‖)
  simp only [ell, ← spl_f, sub_sub_cancel]; /-> ⊢ Continuous fun y => … + (spl 1 (T.t a)).f 2 ‖y - R a‖ * (1 - out R T.S y - (1 - Real.exp (-(2 * (spl 0 (T.t a)).f 3 ‖y - R a‖)))) / Real.exp (-(2 * (spl 0 (T.t a)).f 3 ‖y - R a‖)) -/ fun_prop (disch := exact fun _ => Real.exp_ne_zero _)

theorem Typed.cost {B : Space → ℝ} {C} (hB : ∀ y, B y ≤ 0) (hC : IE (fun y => (∑ a, G 0 (fn 0 (6 + T.t a)) (‖y - R a‖ ^ 2) + B y) ^ 2) C) :
    Cost R T.S (fun y => ∑ a, T.Q y a + out R T.S y * B y) (∑ a, ∑ b ∈ univ.erase a, bond (T.t a) (T.t b) (T.k a b) + C) := by
  choose! c ic hc using fun a b (e : b ≠ a) => T.pair h e
  --> c : κ → κ → Space → ℝ;  ic : ∀ (a b : κ), b ≠ a → IL (c a b) (bond (T.t a) (T.t b) (T.k a b))
  --> hc : ∀ (a b : κ), b ≠ a → ∀ (y : Space), y ≠ R a → T.Y y a b * Real.exp (∑ a, 2 * sp 0 (T.t a) 3 ‖y - R a‖) * ∑ a, sp 2 (T.t a) 2 ‖y - R a‖ ≤ c a b y ∧ (rad (T.t a) ≤ ‖y - R a‖ → T.Y y a b = 0) ∧ ∀ i < nr, rn (T.t a) i ≤ ‖y - R a‖ → ‖y - R a‖ ≤ rn (T.t a) (i + 1) → T.Y y a b ≤ crowd (T.t a) (T.t b) (T.k a b) * ups (T.t a) i
  refine ⟨_, (IL.sum fun a _ => IL.sum fun b hb => ic a b (ne_of_mem_erase hb)).add ⟨hC.1, hC.2.le⟩, fun y hy => ?_⟩
  --> y : Space;  hy : ∀ (a : κ), y ≠ R a
  --> ⊢ Real.exp (4 * del R T.S y) * max (… y + bohm R T.S y) 0 ^ 2 ≤ ∑ i, ∑ i_1 ∈ univ.erase i, c i i_1 y + (∑ a, G 0 (fn 0 (6 + T.t a)) (‖y - R a‖ ^ 2) + B y) ^ 2
  replace hc (a b) (hb : b ∈ univ.erase a) := hc a b (ne_of_mem_erase hb) y (hy a)
  --> hc : ∀ (a b : κ), b ∈ univ.erase a → …
  have cap (a) : 2 * G 0 (fn 0 (6 + T.t a)) (‖y - R a‖ ^ 2) + Real.exp zm * ∑ b ∈ univ.erase a, T.Y y a b ≤ sp 2 (T.t a) 2 ‖y - R a‖ := by
    have ta := T.ht a
    --> ta : T.t a < nt
    obtain ⟨r0, -, -, r1, -⟩ := f12 h _ ta
    --> r0 : 0 < rad (T.t a);  r1 : rad (T.t a) ≤ rn (T.t a) nr
    rcases le_or_gt (rn (T.t a) nr) ‖y - R a‖ with k | k
    --> k : rn (T.t a) nr ≤ ‖y - R a‖
    · have := all_ok h (f18 h _ ta) (pow_le_pow_left₀ (r0.le.trans r1) k 2) (by simp)
      --> this : 0 ≤ -1 * G 0 (fn 0 (6 + T.t a)) (‖y - R a‖ ^ 2) + 0 * G 0 0 (‖y - R a‖ ^ 2) + 0 * G 0 0 (‖y - R a‖ ^ 2) + 0 * sr (‖y - R a‖ ^ 2)
      rw [sum_eq_zero fun b hb => (hc a b hb).2.1 (r1.trans k), sp_far h ta (by simp) k]; /-> ⊢ 2 * G 0 (fn 0 (6 + T.t a)) (‖y - R a‖ ^ 2) + Real.exp zm * 0 ≤ 0 -/ linarith
    --> k : ‖y - R a‖ < rn (T.t a) nr
    obtain ⟨i, i0, i1, i2, i3⟩ := ring_at h ta (norm_nonneg _) k
    --> i : ℕ;  i0 : i < nr;  i1 : 0 ≤ rn (T.t a) i;  i2 : rn (T.t a) i ≤ ‖y - R a‖
    --> i3 : ‖y - R a‖ ≤ rn (T.t a) (i + 1)
    obtain ⟨u0, u1⟩ := f17 h i i0 _ ta
    --> u0 : 0 ≤ ups (T.t a) i
    --> u1 : pos (fn 0 (6 + T.t a)) (-2) 0 0 0 0 0 (sp 2 (T.t a) 2 (rn (T.t a) (i + 1)) - Real.exp zm * ups (T.t a) i) (rn (T.t a) i ^ 2) (rn (T.t a) (i + 1) ^ 2) 200 = 1
    have := pos_ok h u1 (pow_le_pow_left₀ i1 i2 2) (pow_le_pow_left₀ (norm_nonneg _) i3 2) (by simp)
    --> this : 0 ≤ -2 * G 0 (fn 0 (6 + T.t a)) (‖y - R a‖ ^ 2) + 0 * G 0 0 (‖y - R a‖ ^ 2) + 0 * G 0 0 (‖y - R a‖ ^ 2) + 0 * sr (‖y - R a‖ ^ 2) + (sp 2 (T.t a) 2 (rn (T.t a) (i + 1)) - Real.exp zm * ups (T.t a) i)
    grw [sum_le_sum fun b hb => (hc a b hb).2.2 i i0 i2 i3, ← sum_mul, T.adm a]
    --> ⊢ 2 * G 0 (fn 0 (6 + T.t a)) (‖y - R a‖ ^ 2) + Real.exp zm * (1 * ups (T.t a) i) ≤ sp 2 (T.t a) 2 ‖y - R a‖
    linarith [(sp_anti h ta 2 2 (norm_nonneg _) i3).2]
  have h1 := sum_le_sum fun a (_ : a ∈ univ) => cap a
  --> h1 : ∑ i, (2 * G 0 (fn 0 (6 + T.t i)) (‖y - R i‖ ^ 2) + Real.exp zm * ∑ b ∈ univ.erase i, T.Y y i b) ≤ ∑ i, sp 2 (T.t i) 2 ‖y - R i‖
  have h2 := sum_le_sum fun a (_ : a ∈ univ) => sum_le_sum fun b hb => (hc a b hb).1
  --> h2 : ∑ i, ∑ i_1 ∈ univ.erase i, T.Y y i i_1 * Real.exp (∑ a, 2 * sp 0 (T.t a) 3 ‖y - R a‖) * ∑ a, sp 2 (T.t a) 2 ‖y - R a‖ ≤ ∑ i, ∑ i_1 ∈ univ.erase i, c i i_1 y
  simp only [sum_add_distrib, ← mul_sum, ← sum_mul] at h1
  --> h1 : 2 * ∑ i, … + Real.exp zm * ∑ i, ∑ b ∈ univ.erase i, T.Y y i b ≤ ∑ i, sp 2 (T.t i) 2 ‖y - R i‖
  simp only [← sum_mul] at h2
  --> h2 : (∑ i, ∑ i_1 ∈ univ.erase i, T.Y y i i_1) * … * ∑ a, sp 2 (T.t a) 2 ‖y - R a‖ ≤ …
  have h3 : ∑ a, sp 1 (T.t a) 2 ‖y - R a‖ * (1 - out R T.S y - ell (T.t a) ‖y - R a‖) / (1 - ell (T.t a) ‖y - R a‖) +
      ∑ a, ∑ b ∈ univ.erase a, cross (T.S a) (T.S b) (y - R a) (y - R b) / 2 ≤ ∑ a, ∑ b ∈ univ.erase a, T.Y y a b := by
    refine le_trans ?_ (off_le (f := fun a b => sp 1 (T.t a) 2 ‖y - R a‖ * ell (T.t b) ‖y - R b‖ + cross (T.S a) (T.S b) (y - R a) (y - R b) / 2) fun a b _ => ?_)
    --> ⊢ … ≤ ∑ a, ∑ b ∈ univ.erase a, (sp 1 (T.t a) 2 ‖y - R a‖ * ell (T.t b) ‖y - R b‖ + cross (T.S a) (T.S b) (y - R a) (y - R b) / 2)
    · simp only [sum_add_distrib]; gcongr with a
      --> a : κ;  a✝ : a ∈ univ  ⊢ … ≤ ∑ x ∈ univ.erase a, sp 1 (T.t a) 2 ‖y - R a‖ * ell (T.t x) ‖y - R x‖
      rw [← mul_sum, mul_div_assoc]
      --> ⊢ sp 1 (T.t a) 2 ‖y - R a‖ * (… / (1 - ell (T.t a) ‖y - R a‖)) ≤ sp 1 (T.t a) 2 ‖y - R a‖ * ∑ i ∈ univ.erase a, ell (T.t i) ‖y - R i‖
      refine mul_le_mul_of_nonneg_left (le_trans (le_of_eq ?_) (T.union h y _)) (sp_anti h (T.ht a) 1 2 (norm_nonneg _) le_rfl).1
      --> ⊢ … / (1 - ell (T.t a) ‖y - R a‖) = 1 - Real.exp (-∑ a ∈ univ.erase a, 2 * sp 0 (T.t a) 3 ‖y - R a‖)
      rw [T.out_eq, ← add_sum_erase _ _ (mem_univ a), neg_add, Real.exp_add, ell, sub_sub_cancel, div_eq_iff (Real.exp_ne_zero _)]; /-> ⊢ 1 - Real.exp (-(2 * sp 0 (T.t a) 3 ‖y - R a‖)) * Real.exp (-∑ x ∈ univ.erase a, 2 * sp 0 (T.t x) 3 ‖y - R x‖) - (1 - Real.exp (-(2 * sp 0 (T.t a) 3 ‖y - R a‖))) = (1 - …) * Real.exp (-(2 * sp 0 (T.t a) 3 ‖y - R a‖)) -/ ring
    --> a b : κ;  x✝ : b ≠ a
    --> ⊢ sp 1 (T.t a) 2 ‖y - R a‖ * ell (T.t b) ‖y - R b‖ + … + (sp 1 (T.t b) 2 ‖y - R b‖ * ell (T.t a) ‖y - R a‖ + cross (T.S b) (T.S a) (y - R b) (y - R a) / 2) ≤ T.Y y a b + T.Y y b a
    · have s : cross (spl 0 (T.t b)) (spl 0 (T.t a)) (y - R b) (y - R a) = cross (spl 0 (T.t a)) (spl 0 (T.t b)) (y - R a) (y - R b) := by
        unfold cross; rw [real_inner_comm]; /-> ⊢ 3 * (spl 0 (T.t b)).f 2 ‖y - R b‖ * (3 * (spl 0 (T.t a)).f 2 ‖y - R a‖) * (inner ℝ (y - R a) (y - R b) / (‖y - R b‖ * ‖y - R a‖)) = 3 * (spl 0 (T.t a)).f 2 ‖y - R a‖ * (3 * (spl 0 (T.t b)).f 2 ‖y - R b‖) * (inner ℝ (y - R a) (y - R b) / (‖y - R a‖ * ‖y - R b‖)) -/ ring
      simp only [Y, ovl, S, s, max_def]; split_ifs <;> linarith
  have Y0 : 0 ≤ ∑ a, ∑ b ∈ univ.erase a, T.Y y a b := sum_nonneg fun a _ => sum_nonneg fun b _ => ite_nonneg (le_max_left _ _) le_rfl
  have E1 := Real.exp_le_exp.2 (T.zmax h y)
  --> E1 : Real.exp (∑ a, 2 * sp 0 (T.t a) 3 ‖y - R a‖) ≤ Real.exp zm
  have E0 := Real.exp_pos (∑ a, 2 * sp 0 (T.t a) 3 ‖y - R a‖)
  --> E0 : 0 < Real.exp (∑ a, 2 * sp 0 (T.t a) 3 ‖y - R a‖)
  have E2 : Real.exp (4 * del R T.S y) = Real.exp (∑ a, 2 * sp 0 (T.t a) 3 ‖y - R a‖) ^ 2 := by
    rw [← Real.exp_nat_mul, ← mul_sum, ← mul_assoc]; norm_num; /-> ⊢ del R T.S y = ∑ i, sp 0 (T.t i) 3 ‖y - R i‖ -/ rfl
  have E3 := (T.out_eq y).trans (Real.exp_neg _)
  --> E3 : out R T.S y = (Real.exp (∑ a, 2 * sp 0 (T.t a) 3 ‖y - R a‖))⁻¹
  dsimp only
  --> ⊢ Real.exp (4 * del R T.S y) * max (∑ a, T.Q y a + out R T.S y * B y + bohm R T.S y) 0 ^ 2 ≤ …
  grw [← h2]
  --> ⊢ … ≤ (∑ i, ∑ i_1 ∈ univ.erase i, T.Y y i i_1) * Real.exp (∑ a, 2 * sp 0 (T.t a) 3 ‖y - R a‖) * ∑ a, sp 2 (T.t a) 2 ‖y - R a‖ + …
  simp only [Q, sum_add_distrib, sum_sub_distrib, ← mul_sum _ _ (out _ _ _), bohm_eq R T.S hy, E2]
  generalize Real.exp (∑ a, 2 * sp 0 (T.t a) 3 ‖y - R a‖) = E at *
  --> E : ℝ
  --> hc : ∀ (a b : κ), b ∈ univ.erase a → T.Y y a b * E * ∑ a, sp 2 (T.t a) 2 ‖y - R a‖ ≤ c a b y ∧ …
  --> h2 : … * E * ∑ a, sp 2 (T.t a) 2 ‖y - R a‖ ≤ …;  E1 : E ≤ Real.exp zm;  E0 : 0 < E
  --> E2 : Real.exp (4 * del R T.S y) = E ^ 2;  E3 : out R T.S y = E⁻¹  ⊢ (long)
  generalize ∑ a, ∑ b ∈ univ.erase a, T.Y y a b = W at *
  --> W : ℝ
  --> h1 : 2 * ∑ i, G 0 (fn 0 (6 + T.t i)) (‖y - R i‖ ^ 2) + Real.exp zm * W ≤ ∑ i, sp 2 (T.t i) 2 ‖y - R i‖
  --> h3 : ∑ a, sp 1 (T.t a) 2 ‖y - R a‖ * (1 - out R T.S y - ell (T.t a) ‖y - R a‖) / (1 - ell (T.t a) ‖y - R a‖) + ∑ a, ∑ b ∈ univ.erase a, cross (T.S a) (T.S b) (y - R a) (y - R b) / 2 ≤ W
  --> Y0 : 0 ≤ W;  h2 : W * E * ∑ a, sp 2 (T.t a) 2 ‖y - R a‖ ≤ ∑ i, ∑ i_1 ∈ univ.erase i, c i i_1 y
  --> ⊢ (long)
  generalize ∑ a, G 0 (fn 0 (6 + T.t a)) (‖y - R a‖ ^ 2) = U at *
  --> U : ℝ;  h1 : 2 * U + Real.exp zm * W ≤ ∑ i, sp 2 (T.t i) 2 ‖y - R i‖
  --> ⊢ E ^ 2 * max (out R T.S y * U + ∑ x, sp 1 (T.t x) 2 ‖y - R x‖ * (1 - out R T.S y - ell (T.t x) ‖y - R x‖) / (1 - ell (T.t x) ‖y - R x‖) - ∑ x, b1 (T.S x) ‖y - R x‖ + out R T.S y * B y + (∑ x, b1 (T.S x) ‖y - R x‖ + ∑ a, ∑ b ∈ univ.erase a, cross (T.S a) (T.S b) (y - R a) (y - R b) / 2)) 0 ^ 2 ≤ W * E * ∑ a, sp 2 (T.t a) 2 ‖y - R a‖ + (U + B y) ^ 2
  refine le_trans (b := E ^ 2 * |out R T.S y * (U + B y) + W| ^ 2) (by
    --> ⊢ … ≤ E ^ 2 * |out R T.S y * (U + B y) + W| ^ 2
    gcongr _ * ?_ ^ 2; exact max_le (le_trans (by linarith) (le_abs_self _)) (abs_nonneg _)) ?_
  --> ⊢ E ^ 2 * |out R T.S y * (U + B y) + W| ^ 2 ≤ W * E * ∑ a, sp 2 (T.t a) 2 ‖y - R a‖ + (U + B y) ^ 2
  rw [sq_abs, ← mul_pow, E3, mul_add, mul_inv_cancel_left₀ E0.ne']
  --> ⊢ (U + B y + E * W) ^ 2 ≤ W * E * ∑ a, sp 2 (T.t a) 2 ‖y - R a‖ + (U + B y) ^ 2
  have : 2 * (U + B y) + E * W ≤ ∑ a, sp 2 (T.t a) 2 ‖y - R a‖ := by linarith [hB y, mul_le_mul_of_nonneg_right E1 Y0]
  linarith [mul_le_mul_of_nonneg_left this (mul_nonneg Y0 E0.le)]

end DL
end

/-! ## Putting the inequalities together -/
noncomputable section
namespace DL
open Finset Numerics

variable {K N : ℕ} {R : Fin K → Space} (T : Typed R) (up : ℕ)

def wk (q : ℝ) (k : Fin 2) : ℝ := if k = 0 then 1 - q / qm else q / qm
def Typed.row : (Fin N × Fin 2) ⊕ Fin K → ℕ := Sum.elim (fun p => 2 + 2 * spin up p.1 + p.2) fun a => 6 + T.t a
def place (R : Fin K → Space) (x : Fin N → Space) : (Fin N × Fin 2) ⊕ Fin K → Space := Sum.elim (fun p => x p.1) R
def Typed.wt (x : Fin N → Space) : (Fin N × Fin 2) ⊕ Fin K → ℝ := Sum.elim (fun p => wk (1 - out R T.S (x p.1)) p.2) fun _ => 1
def Typed.sq (s : ℕ) (w : (Fin N × Fin 2) ⊕ Fin K → ℝ) (x : Fin N → Space) : ℝ :=
  ∑ p, ∑ q, w p * w q * conv (fn s (T.row up p)) (fn s (T.row up q)) (‖place R x p - place R x q‖ ^ 2)
def Typed.src (s : ℕ) (x : Fin N → Space) (j : Fin N) (y : Space) : ℝ :=
  ∑ k : Fin 2, wk (1 - out R T.S (x j)) k * G 0 (fn s (2 + 2 * spin up j + k)) (‖y - x j‖ ^ 2)

lemma spin_lt (i : Fin N) : spin up i < 2 := by unfold spin; split_ifs <;> simp

lemma Typed.gain (h : Facts) {ψ} (hψ : IsState N up ψ) {s} (hs : s < 2) :
    Adm ψ (fun x => ∑ i, (if spin up i = s then ∑ a, T.Q (x i) a + ∑ j ∈ univ.erase i, out R T.S (x i) * T.src up (spin up i) x j (x i) -
      out R T.S (x i) * (1 - out R T.S (x i)) * noise (fn (spin up i) (2 + 2 * spin up i + 1)) else 0) -
      lam * (∑ a, ∑ b ∈ univ.erase a, bond (T.t a) (T.t b) (T.k a b) + T.sq up s (T.wt x) x)) (kin up s ψ) := by
  have b0 := (f0 h).2.2.1
  --> b0 : 0 < bb
  obtain ⟨-, -, z, same⟩ := f6 h s hs
  --> z : fn s (2 + 2 * s) = 0
  --> same : ∀ t < nt, fn s (6 + t) = fn 0 (6 + t) ∧ ∀ k < 2, fn (2 + 2 * s + k) (6 + t) = fn (2 + k) (6 + t)
  let amp (j : Fin N) (z : Space) (k : Fin 2) := if spin up j = s then 1 / qm else wk (1 - out R T.S z) k
  have ca (j k) : Continuous fun z => amp j z k := continuous_const.if_const _ (Continuous.if_const _ (by fun_prop) (by fun_prop))
  let w (j : Fin N) (z y : Space) := ∑ k : Fin 2, amp j z k * G 0 (fn s (2 + 2 * spin up j + k)) (‖y - z‖ ^ 2)
  let U (y : Space) := ∑ a, G 0 (fn 0 (6 + T.t a)) (‖y - R a‖ ^ 2)
  have I (c : Fin N × Fin 2 → ℝ) (x) : IE (fun y => (U y + ∑ j, ∑ k : Fin 2, c (j, k) * G 0 (fn s (2 + 2 * spin up j + k)) (‖y - x j‖ ^ 2)) ^ 2)
      (T.sq up s (Sum.elim c fun _ => 1) x) := (sq_int h _ _ _).congr (fun y => by
    --> c : Fin N × Fin 2 → ℝ;  x : Fin N → Space;  y : Space
    --> ⊢ (∑ p, Sum.elim c (fun x => 1) p * G 0 (fn s (T.row up p)) (‖y - place R x p‖ ^ 2)) ^ 2 = (U y + ∑ j, ∑ k, c (j, k) * G 0 (fn s (2 + 2 * spin up j + ↑k)) (‖y - x j‖ ^ 2)) ^ 2
    simp only [Fintype.sum_sum_type, Fintype.sum_prod_type, row, place, Sum.elim_inl, Sum.elim_inr, one_mul, (same _ (T.ht _)).1]; rw [add_comm]) rfl
  --> I : ∀ (c : Fin N × Fin 2 → ℝ) (x : Fin N → Space), IE (fun y => (U y + ∑ j, ∑ k, c (j, k) * G 0 (fn s (2 + 2 * spin up j + ↑k)) (‖y - x j‖ ^ 2)) ^ 2) (T.sq up s (Sum.elim c fun x => 1) x)
  have J (ω : Fin N → Bool) (x : Fin N → Space) := I (fun p => seen (ω p.1) * amp p.1 (x p.1) p.2) x
  --> J : ∀ (ω : Fin N → Bool) (x : Fin N → Space), IE (fun y => (U y + ∑ j, ∑ k, seen (ω (j, k).1) * amp (j, k).1 (x (j, k).1) (j, k).2 * G 0 (fn s (2 + 2 * spin up j + ↑k)) (‖y - x j‖ ^ 2)) ^ 2) (T.sq up s (Sum.elim (fun p => seen (ω p.1) * amp p.1 (x p.1) p.2) fun x => 1) x)
  simp only [mul_assoc (seen _), ← mul_sum] at J
  --> J : ∀ (ω : Fin N → Bool) (x : Fin N → Space), IE (fun y => (U y + ∑ x_1, seen (ω x_1) * ∑ i, amp x_1 (x x_1) i * G 0 (fn s (2 + 2 * spin up x_1 + ↑i)) (‖y - x x_1‖ ^ 2)) ^ 2) …
  have mean (x j y) : (1 - hid R T.S up s x j) * w j (x j) y = T.src up s x j y := by
    by_cases e : spin up j = s <;> simp [hid, w, amp, src, e, z, G_zero h, wk]; /-> e : spin up j = s  ⊢ (1 - out R T.S (x j)) * (qm⁻¹ * G 0 (fn s (2 + 2 * s + 1)) (‖y - x j‖ ^ 2)) = (1 - out R T.S (x j)) / qm * G 0 (fn s (2 + 2 * s + 1)) (‖y - x j‖ ^ 2) -/ ring
  have H := oneSpin (R := R) (S := T.S) b0 (cert h).some (fun a r hr => (sp_anti h (T.ht a) 0 3 hr le_rfl).1) hψ s (T.Q_loc h) (w := w)
    (fun j => show Continuous fun p : Space × Space => ∑ k : Fin 2, amp j p.1 k * G 0 (fn s (2 + 2 * spin up j + k)) (‖p.2 - p.1‖ ^ 2) from continuous_finsetSum _ fun k _ => Continuous.fun_mul (ca j k).fst' (by fun_prop))
    (K := fun ω x => ∑ a, ∑ b ∈ univ.erase a, bond (T.t a) (T.t b) (T.k a b) + T.sq up s (Sum.elim (fun p => seen (ω p.1) * amp p.1 (x p.1) p.2) fun _ => 1) x)
    (fun ω => by
      --> ω : Fin N → Bool
      --> ⊢ Continuous fun x => … + T.sq up s (Sum.elim (fun p => seen (ω p.1) * amp p.1 (x p.1) p.2) fun x => 1) x
      have c1 (p) : Continuous fun x : Fin N → Space => place R x p := by cases p; /-> val✝ : Fin N × Fin 2  ⊢ Continuous fun x => place R x (Sum.inl val✝) -/ exacts [continuous_apply _, continuous_const]
      have c2 (p : (Fin N × Fin 2) ⊕ Fin K) : Continuous fun x : Fin N → Space => Sum.elim (fun p : Fin N × Fin 2 => seen (ω p.1) * amp p.1 (x p.1) p.2) (fun _ => 1) p := by
        cases p; /-> val✝ : Fin N × Fin 2  ⊢ Continuous fun x => Sum.elim (fun p => seen (ω p.1) * amp p.1 (x p.1) p.2) (fun x => 1) (Sum.inl val✝) -/ exacts [continuous_const.mul ((ca _ _).comp (continuous_apply _)), continuous_const]
      --> c2 : ∀ (p : Fin N × Fin 2 ⊕ Fin K), Continuous fun x => Sum.elim (fun p => seen (ω p.1) * amp p.1 (x p.1) p.2) (fun x => 1) p
      exact continuous_const.add (continuous_finsetSum _ fun p _ => continuous_finsetSum _ fun q _ =>
        ((c2 p).mul (c2 q)).mul ((conv_cont _ _).comp (((c1 p).sub (c1 q)).norm.pow 2))))
    (fun ω x x' e => by
      --> ω : Fin N → Bool;  x x' : Fin N → Space;  e : ∀ (j : Fin N), ¬ω j = true → x j = x' j
      --> ⊢ … + T.sq up s (Sum.elim (fun p => seen (ω p.1) * amp p.1 (x p.1) p.2) fun x => 1) x = ∑ a, ∑ b ∈ univ.erase a, bond (T.t a) (T.t b) (T.k a b) + T.sq up s (Sum.elim (fun p => seen (ω p.1) * amp p.1 (x' p.1) p.2) fun x => 1) x'
      refine congrArg _ (((J ω x).congr (fun y => congrArg (fun t => (U y + t) ^ 2) (sum_congr rfl fun j _ => ?_)) rfl).2.symm.trans (J ω x').2)
      --> y : Space;  j : Fin N;  x✝ : j ∈ univ
      --> ⊢ seen (ω j) * ∑ i, amp j (x j) i * G 0 (fn s (2 + 2 * spin up j + ↑i)) (‖y - x j‖ ^ 2) = seen (ω j) * ∑ i, amp j (x' j) i * G 0 (fn s (2 + 2 * spin up j + ↑i)) (‖y - x' j‖ ^ 2)
      by_cases hj : ω j = true; /-> hj : ω j = true -/ exacts [by simp [seen, hj], by rw [e j hj]])
    fun ω x => T.cost h (fun y => sum_nonpos fun j _ => mul_nonpos_of_nonneg_of_nonpos (by unfold seen; positivity) (sum_nonpos fun k _ => by
      --> ω : Fin N → Bool;  x : Fin N → Space;  y : Space;  j : Fin N;  x✝¹ : j ∈ univ;  k : Fin 2
      --> x✝ : k ∈ univ  ⊢ amp j (x j) k * G 0 (fn s (2 + 2 * spin up j + ↑k)) (‖y - x j‖ ^ 2) ≤ 0
      have m0 := (f0 h).2.2.2.2.2.1
      --> m0 : 0 < qm
      obtain ⟨q1, q0, -⟩ := T.share h (x j)
      --> q1 : 1 - out R T.S (x j) ≤ qm;  q0 : 0 ≤ 1 - out R T.S (x j)
      refine mul_nonpos_of_nonneg_of_nonpos (ite_nonneg (by positivity) (ite_nonneg (sub_nonneg.2 ((div_le_one m0).2 q1)) (by positivity))) ?_
      --> ⊢ G 0 (fn s (2 + 2 * spin up j + ↑k)) (‖y - x j‖ ^ 2) ≤ 0
      have := spin_lt up j
      --> this : spin up j < 2
      have := all_ok h (f10 h (4 * s + 2 * spin up j + k) (by omega)) (sq_nonneg ‖y - x j‖) (by simp)
      --> this : 0 ≤ -1 * G 0 (fn ((4 * s + 2 * spin up j + ↑k) / 4) (2 + (4 * s + 2 * spin up j + ↑k) % 4)) (‖y - x j‖ ^ 2) + 0 * G 0 0 (‖y - x j‖ ^ 2) + 0 * G 0 0 (‖y - x j‖ ^ 2) + 0 * sr (‖y - x j‖ ^ 2)
      rw [show (4 * s + 2 * spin up j + k) / 4 = s by omega, show 2 + (4 * s + 2 * spin up j + k) % 4 = 2 + 2 * spin up j + k by omega] at this
      --> this : 0 ≤ -1 * G 0 (fn s (2 + 2 * spin up j + ↑k)) (‖y - x j‖ ^ 2) + 0 * G 0 0 (‖y - x j‖ ^ 2) + 0 * G 0 0 (‖y - x j‖ ^ 2) + 0 * sr (‖y - x j‖ ^ 2)
      linarith)) (J ω x)
  --> H : Adm ψ (fun x => (∑ i, if spin up i = s then ∑ a, T.Q (x i) a + out R T.S (x i) * (∑ j, (1 - hid R T.S up s x j) * w j (x j) (x i) - (1 - hid R T.S up s x i) * w i (x i) (x i)) else 0) - (∑ ω, chance (hid R T.S up s x) ω * (∑ a, ∑ b ∈ univ.erase a, bond (T.t a) (T.t b) (T.k a b) + T.sq up s (Sum.elim (fun p => seen (ω p.1) * amp p.1 (x p.1) p.2) fun x => 1) x)) / (4 * bb)) (kin up s ψ)
  convert H using 2 with x
  --> x : Fin N → Space
  --> ⊢ … = (∑ i, if spin up i = s then ∑ a, T.Q (x i) a + out R T.S (x i) * (∑ j, (1 - hid R T.S up s x j) * w j (x j) (x i) - (1 - hid R T.S up s x i) * w i (x i) (x i)) else 0) - (∑ ω, chance (hid R T.S up s x) ω * (∑ a, ∑ b ∈ univ.erase a, bond (T.t a) (T.t b) (T.k a b) + T.sq up s (Sum.elim (fun p => seen (ω p.1) * amp p.1 (x p.1) p.2) fun x => 1) x)) / (4 * bb)
  have M := ((IE.sum univ fun ω _ => (J ω x).mul (chance (hid R T.S up s x) ω)).congr (fun y => momC _ (fun j => w j (x j) y) (U y)) rfl).2
  --> M : ∫ (y : Space), (fun y => (U y + ∑ j, (1 - hid R T.S up s x j) * w j (x j) y) ^ 2 + ∑ j, hid R T.S up s x j * (1 - hid R T.S up s x j) * w j (x j) y ^ 2) y = ∑ i, chance (hid R T.S up s x) i * T.sq up s (Sum.elim (fun p => seen (i p.1) * amp p.1 (x p.1) p.2) fun x => 1) x
  simp only [mean] at M ⊢
  --> M : ∫ (y : Space), (U y + ∑ x_1, T.src up s x x_1 y) ^ 2 + … = …
  --> ⊢ … = (∑ x_1, if spin up x_1 = s then ∑ a, T.Q (x x_1) a + out R T.S (x x_1) * (∑ x_2, T.src up s x x_2 (x x_1) - T.src up s x x_1 (x x_1)) else 0) - …
  have V (j) : IE (fun y => hid R T.S up s x j * (1 - hid R T.S up s x j) * w j (x j) y ^ 2)
      (4 * bb * if spin up j = s then out R T.S (x j) * (1 - out R T.S (x j)) * noise (fn (spin up j) (2 + 2 * spin up j + 1)) else 0) := by
    by_cases e : spin up j = s; swap; /-> e : ¬spin up j = s -/ simp [hid, e, IE]
    --> e : spin up j = s
    refine ((conv_int h (fn s (2 + 2 * s + 1)) (fn s (2 + 2 * s + 1)) (x j) (x j)).mul (out R T.S (x j) * (1 - out R T.S (x j)) / qm ^ 2)).congr (fun y => ?_) ?_
    --> y : Space
    --> ⊢ … / qm ^ 2 * (G 0 (fn s (2 + 2 * s + 1)) (‖y - x j‖ ^ 2) * G 0 (fn s (2 + 2 * s + 1)) (‖y - x j‖ ^ 2)) = hid R T.S up s x j * (1 - hid R T.S up s x j) * w j (x j) y ^ 2
    · simp [hid, w, amp, e, z, G_zero h]; /-> ⊢ … = out R T.S (x j) * (1 - out R T.S (x j)) * (qm⁻¹ * G 0 (fn s (2 + 2 * s + 1)) (‖y - x j‖ ^ 2)) ^ 2 -/ ring
    --> ⊢ … / qm ^ 2 * conv (fn s (2 + 2 * s + 1)) (fn s (2 + 2 * s + 1)) (‖x j - x j‖ ^ 2) = 4 * bb * if spin up j = s then out R T.S (x j) * (1 - out R T.S (x j)) * … else 0
    · simp [e, conv, noise, lam]; generalize Finset.sum (M := ℝ) (range ng) _ = X; /-> X : ℝ  ⊢ … * X = 4 * bb * (… * (bb⁻¹ * 4⁻¹ * X / qm ^ 2)) -/ field_simp
  have M2 := M.symm.trans ((I (fun p => wk (1 - out R T.S (x p.1)) p.2) x).add (IE.sum univ fun j _ => V j)).2
  --> M2 : ∑ i, chance (hid R T.S up s x) i * T.sq up s (Sum.elim (fun p => seen (i p.1) * amp p.1 (x p.1) p.2) fun x => 1) x = T.sq up s (Sum.elim (fun p => wk (1 - out R T.S (x p.1)) p.2) fun x => 1) x + ∑ i, 4 * bb * if spin up i = s then out R T.S (x i) * (1 - out R T.S (x i)) * noise (fn (spin up i) (2 + 2 * spin up i + 1)) else 0
  simp only [mul_add (chance _ _), sum_add_distrib, ← sum_mul, mom0, M2, ← mul_sum, sum_erase_eq_sub (mem_univ (_ : Fin N))]
  have e (c : Prop) [Decidable c] (a b : ℝ) : (if c then a - b else 0) = (if c then a else 0) - if c then b else 0 := by split_ifs <;> simp
  simp +contextual only [e, sum_sub_distrib, wt, lam]
  rw [add_div, add_div, mul_div_cancel_left₀ _ (by positivity)]
  simp only [mul_sub]; ring

variable (h : Facts)
include h

def EE (s t : ℕ) (p q r : ℝ) : ℝ := ∑ k : Fin 2, ∑ l : Fin 2, wk p k * wk q l * G 0 (fn (2 + 2 * s + k) (2 + 2 * t + l)) r

lemma Typed.ee {x : Fin N → Space} {i j} (e : x i ≠ x j) :
    EE (spin up i) (spin up j) (1 - out R T.S (x i)) (1 - out R T.S (x j)) (‖x i - x j‖ ^ 2) + gam * lr om (‖x i - x j‖ ^ 2) ≤
      gam * (1 / ‖x i - x j‖) + out R T.S (x i) * T.src up (spin up i) x j (x i) + out R T.S (x j) * T.src up (spin up j) x i (x j) := by
  obtain ⟨-, -, -, e0, -, m0, -⟩ := f0 h
  --> e0 : 0 < eta;  m0 : 0 < qm
  have r0 : 0 < ‖x i - x j‖ := by simpa [sub_eq_zero]
  have w0 (y k) : 0 ≤ wk (1 - out R T.S y) k := ite_nonneg (sub_nonneg.2 ((div_le_one m0).2 (T.share h y).1)) (div_nonneg (T.share h y).2.1 m0.le)
  have A (k l : Fin 2) : 0 ≤ -G 0 (fn (2 + 2 * spin up i + k) (2 + 2 * spin up j + l)) (‖x i - x j‖ ^ 2) +
      (1 - k.val * qm) * G 0 (fn (spin up i) (2 + 2 * spin up j + l)) (‖x i - x j‖ ^ 2) +
      (1 - l.val * qm) * G 0 (fn (spin up j) (2 + 2 * spin up i + k)) (‖x i - x j‖ ^ 2) + gam * sr (‖x i - x j‖ ^ 2) := by
    have := spin_lt up i; have := spin_lt up j
    --> this✝ : spin up i < 2;  this : spin up j < 2
    obtain ⟨n, hn⟩ : ∃ n, n = 8 * spin up i + 4 * k + 2 * spin up j + l := ⟨_, rfl⟩
    have := all_ok h (f11 h n (by omega)) (sq_nonneg ‖x i - x j‖) ⟨fun _ => ⟨le_rfl, by positivity⟩, fun k => by unfold gam at k; /-> hn : n = 8 * spin up i + 4 * ↑k✝ + 2 * spin up j + ↑l;  k : 1 + eta < 0  ⊢ 0 < 0 -/ linarith⟩
    --> this : 0 ≤ -1 * G 0 (fn (2 + n / 4) (2 + n % 4)) (‖x i - x j‖ ^ 2) + (1 - ↑(n / 4 % 2) * qm) * G 0 (fn (n / 4 / 2) (2 + n % 4)) (‖x i - x j‖ ^ 2) + (1 - ↑(n % 4 % 2) * qm) * G 0 (fn (n % 4 / 2) (2 + n / 4)) (‖x i - x j‖ ^ 2) + gam * sr (‖x i - x j‖ ^ 2)
    rw [show n / 4 / 2 = spin up i by omega, show n % 4 / 2 = spin up j by omega, show n / 4 % 2 = k by omega, show n % 4 % 2 = l by omega,
      show 2 + n / 4 = 2 + 2 * spin up i + k by omega, show 2 + n % 4 = 2 + 2 * spin up j + l by omega] at this
    --> this : 0 ≤ -1 * G 0 (fn (2 + 2 * spin up i + ↑k) (2 + 2 * spin up j + ↑l)) (‖x i - x j‖ ^ 2) + (1 - ↑↑k * qm) * G 0 (fn (spin up i) (2 + 2 * spin up j + ↑l)) (‖x i - x j‖ ^ 2) + (1 - ↑↑l * qm) * G 0 (fn (spin up j) (2 + 2 * spin up i + ↑k)) (‖x i - x j‖ ^ 2) + gam * sr (‖x i - x j‖ ^ 2)
    linarith
  refine sub_nonneg.1 ((sum_nonneg fun k (_ : k ∈ univ) => sum_nonneg fun l (_ : l ∈ univ) => mul_nonneg (mul_nonneg (w0 (x i) k) (w0 (x j) l)) (A k l)).trans_eq ?_)
  simp [EE, src, wk, sr, norm_sub_rev (x j)]; field_simp; ring

lemma self_ok {s} (hs : s < 2) {q : ℝ} (q0 : 0 ≤ q) :
    (EE s s q q 0 + gam * c0) / 2 + (1 - q) * q * noise (fn s (2 + 2 * s + 1)) ≤ own0 + q * (own1 + own2 * q) := by
  obtain ⟨a, b, c⟩ := f24 h s hs
  --> a : (peak (2 + 2 * s) (2 + 2 * s) + gam * c0) / 2 ≤ own0
  --> b : (peak (2 + 2 * s) (2 + 2 * s + 1) - peak (2 + 2 * s) (2 + 2 * s)) / qm + noise (fn s (2 + 2 * s + 1)) ≤ own1
  --> c : (peak (2 + 2 * s) (2 + 2 * s) - 2 * peak (2 + 2 * s) (2 + 2 * s + 1) + peak (2 + 2 * s + 1) (2 + 2 * s + 1)) / (2 * qm ^ 2) - noise (fn s (2 + 2 * s + 1)) ≤ own2
  have e (p q) : G 0 (fn p q) 0 = peak p q := by simp [G, co, peak]
  have sy : peak (2 + 2 * s + 1) (2 + 2 * s) = peak (2 + 2 * s) (2 + 2 * s + 1) := by rw [peak, (f5 h).1 _ (by omega) _ (by omega)]; /-> ⊢ ∑ j ∈ range ng, cf (fn (2 + 2 * s) (2 + 2 * s + 1)) j = peak (2 + 2 * s) (2 + 2 * s + 1) -/ rfl
  simp [EE, wk, e, sy]; /-> ⊢ ((1 - q / qm) * (1 - q / qm) * peak (2 + 2 * s) (2 + 2 * s) + (1 - q / qm) * (q / qm) * peak (2 + 2 * s) (2 + 2 * s + 1) + (q / qm * (1 - q / qm) * peak (2 + 2 * s) (2 + 2 * s + 1) + q / qm * (q / qm) * peak (2 + 2 * s + 1) (2 + 2 * s + 1)) + gam * c0) / 2 + … ≤ own0 + q * (own1 + own2 * q) -/ linear_combination a + q * b + q ^ 2 * c

lemma Typed.nn (hR : Function.Injective R) {a b} (e : b ≠ a) :
    G 0 (fn (6 + T.t a) (6 + T.t b)) (‖R a - R b‖ ^ 2) + gam * charge ^ 2 * lr om (‖R a - R b‖ ^ 2) + due (T.t a) (T.t b) (T.k a b) + due (T.t b) (T.t a) (T.k b a) +
      4 * eta * lam * (600 * Real.pi * tip ^ 2 * rad 0 * jj (2 * rad 0) ‖R a - R b‖) ≤ gam * (charge * charge / ‖R a - R b‖) := by
  wlog o : ¬T.t a < T.t b generalizing a b
  --> this : ∀ {a b : Fin K}, b ≠ a → ¬T.t a < T.t b → G 0 (fn (6 + T.t a) (6 + T.t b)) (‖R a - R b‖ ^ 2) + gam * charge ^ 2 * lr om (‖R a - R b‖ ^ 2) + due (T.t a) (T.t b) (T.k a b) + due (T.t b) (T.t a) (T.k b a) + 4 * eta * lam * (600 * Real.pi * tip ^ 2 * rad 0 * jj (2 * rad 0) ‖R a - R b‖) ≤ gam * (charge * charge / ‖R a - R b‖)
  --> o : ¬¬T.t a < T.t b
  · have := this e.symm (by omega)
    --> this : G 0 (fn (6 + T.t b) (6 + T.t a)) (‖R b - R a‖ ^ 2) + gam * charge ^ 2 * lr om (‖R b - R a‖ ^ 2) + due (T.t b) (T.t a) (T.k b a) + due (T.t a) (T.t b) (T.k a b) + 4 * eta * lam * (600 * Real.pi * tip ^ 2 * rad 0 * jj (2 * rad 0) ‖R b - R a‖) ≤ gam * (charge * charge / ‖R b - R a‖)
    rw [norm_sub_rev, (f5 h).1 _ (by simp [T.ht]) _ (by simp [T.ht])] at this; /-> this : G 0 (fn (6 + T.t a) (6 + T.t b)) (‖R a - R b‖ ^ 2) + gam * charge ^ 2 * lr om (‖R a - R b‖ ^ 2) + due (T.t b) (T.t a) (T.k b a) + due (T.t a) (T.t b) (T.k a b) + 4 * eta * lam * (600 * Real.pi * tip ^ 2 * rad 0 * jj (2 * rad 0) ‖R a - R b‖) ≤ gam * (charge * charge / ‖R a - R b‖) -/ linarith
  --> o : ¬T.t a < T.t b
  have r0 : 0 < ‖R a - R b‖ := by simpa [sub_eq_zero] using (hR.ne e).symm
  obtain ⟨-, -, b0, e0, o0, -⟩ := f0 h
  --> b0 : 0 < bb;  e0 : 0 < eta;  o0 : 0 < om
  obtain ⟨D0, -, D1, D2, D3⟩ := f2 h
  --> D0 : 0 < rad 0;  D1 : 4 * Numerics.c0 * rad 0 ≤ 1
  --> D2 : 8 * eta * lam * (600 * Real.pi * tip ^ 2 * rad 0) ≤ eps;  D3 : eps ≤ gam * charge ^ 2
  obtain ⟨k1, k2, k3⟩ := T.hk a b
  --> k1 : T.k a b ≤ nb;  k2 : edge (T.k a b) ≤ ‖R a - R b‖
  --> k3 : T.k a b < nb → ‖R a - R b‖ < edge (T.k a b + 1)
  have l := pow_le_pow_left₀ ((f15 h).2.2.2 _ (Nat.lt_succ_of_le k1)) k2 2
  --> l : edge (T.k a b) ^ 2 ≤ ‖R a - R b‖ ^ 2
  have A : G 0 (fn (6 + T.t a) (6 + T.t b)) (‖R a - R b‖ ^ 2) + due (T.t a) (T.t b) (T.k a b) + due (T.t b) (T.t a) (T.k a b) ≤ (gam * charge ^ 2 - eps) * sr (‖R a - R b‖ ^ 2) := by
    rcases k1.lt_or_eq with k0 | k0
    --> k0 : T.k a b < nb
    · linarith [pos_ok h ((((f22 h _ k0 _ (T.ht a) _ (T.ht b)).resolve_left o).resolve_left (T.c1 h e)).resolve_left (T.c2 h e)) l
        (pow_le_pow_left₀ r0.le (k3 k0).le 2) ⟨fun _ => ⟨by positivity, by positivity⟩, fun _ => by exfalso; /-> x✝ : gam * charge ^ 2 - eps < 0  ⊢ False -/ linarith⟩]
    --> k0 : T.k a b = nb
    · rw [k0] at l ⊢
      --> l : edge nb ^ 2 ≤ ‖R a - R b‖ ^ 2  ⊢ … + due (T.t a) (T.t b) nb + due (T.t b) (T.t a) nb ≤ …
      have := all_ok h ((f23 h _ (T.ht b) _ (T.ht a)).resolve_left o) l ⟨fun _ => ⟨by positivity, by positivity⟩, fun _ => by exfalso; linarith⟩
      --> this : 0 ≤ -1 * G 0 (fn (6 + T.t a) (6 + T.t b)) (‖R a - R b‖ ^ 2) + 0 * G 0 0 (‖R a - R b‖ ^ 2) + 0 * G 0 0 (‖R a - R b‖ ^ 2) + (gam * charge ^ 2 - eps) * sr (‖R a - R b‖ ^ 2)
      have z (a b) : due (T.t a) (T.t b) nb = 0 := by obtain ⟨-, x, y, -⟩ := f16 h _ (T.ht a) _ (T.ht b); /-> x : crowd (T.t a + 1) (T.t b) nb = 0;  y : bond (T.t a) (T.t b) nb = 0 -/ simp [due, x, y]
      linarith [z a b, z b a]
  have p : 0 ≤ 8 * eta * lam * (600 * Real.pi * tip ^ 2 * rad 0) := by unfold lam; /-> ⊢ 0 ≤ 8 * eta * (1 / (4 * bb)) * (600 * Real.pi * tip ^ 2 * rad 0) -/ positivity
  have B : jj (2 * rad 0) ‖R a - R b‖ ≤ 2 * sr (‖R a - R b‖ ^ 2) := by
    unfold jj; split_ifs with k; swap; /-> k : ¬‖R a - R b‖ < 2 * rad 0  ⊢ 0 ≤ 2 * sr (‖R a - R b‖ ^ 2) -/ exact mul_nonneg zero_le_two (lr_tail o0 (by positivity)).1
    --> k : ‖R a - R b‖ < 2 * rad 0  ⊢ ‖R a - R b‖⁻¹ ≤ 2 * sr (‖R a - R b‖ ^ 2)
    have x := (lr_anti o0 (sq_nonneg ‖R a - R b‖)).trans_eq (show _ = Numerics.c0 by simp [lr, Numerics.c0])
    --> x : lr om (‖R a - R b‖ ^ 2) ≤ Numerics.c0
    have y : 2 * Numerics.c0 ≤ 1 / ‖R a - R b‖ := (le_div_iff₀ r0).2 (by nlinarith [show 0 < Numerics.c0 by unfold Numerics.c0; /-> ⊢ 0 < 2 / √Real.pi * om -/ positivity])
    rw [sr, Real.sqrt_sq r0.le, ← one_div]; /-> ⊢ 1 / ‖R a - R b‖ ≤ 2 * (1 / ‖R a - R b‖ - lr om (‖R a - R b‖ ^ 2)) -/ linarith
  have C := mul_le_mul D2 B (jj_nonneg _ _) (p.trans D2)
  --> C : 8 * eta * lam * (600 * Real.pi * tip ^ 2 * rad 0) * jj (2 * rad 0) ‖R a - R b‖ ≤ eps * (2 * sr (‖R a - R b‖ ^ 2))
  rw [sr, Real.sqrt_sq r0.le] at A C
  --> A : … ≤ (gam * charge ^ 2 - eps) * (1 / ‖R a - R b‖ - lr om (‖R a - R b‖ ^ 2))
  --> C : … ≤ eps * (2 * (1 / ‖R a - R b‖ - lr om (‖R a - R b‖ ^ 2)))
  rw [T.ks a b]; /-> ⊢ … + due (T.t b) (T.t a) (T.k a b) + … ≤ … -/ linear_combination A + C / 2

theorem claim (hZ : Z = charge) : Claim bound := by
  intro K N up R hR hN ψ hψ
  --> K N up : ℕ;  R : Fin K → Space;  hR : Function.Injective R;  hN : ↑N ≤ Z * ↑K
  --> ψ : (Fin N → Space) → ℝ;  hψ : IsState N up ψ  ⊢ ↑K * bound ≤ energy (coulomb fun a => (Z, R a)) ψ
  obtain ⟨Z0, neg, b0, e0, o0, m0, -, -, w0, w1, w2⟩ := f0 h
  --> Z0 : 0 < charge;  neg : bound < 0;  b0 : 0 < bb;  e0 : 0 < eta;  o0 : 0 < om;  m0 : 0 < qm
  --> w0 : 0 ≤ own0;  w1 : 0 ≤ own1;  w2 : 0 ≤ own2
  have g0 : 0 < gam := by unfold gam; /-> ⊢ 0 < 1 + eta -/ positivity
  rw [energy, hZ]; rw [hZ] at hN
  --> hN : ↑N ≤ charge * ↑K
  --> ⊢ ↑K * bound ≤ kinetic ψ + ∫ (x : Fin N → Space), coulomb (fun a => (charge, R a)) x * ψ x ^ 2
  by_cases int : Integrable fun x => coulomb (fun a => (charge, R a)) x * ψ x ^ 2; swap
  --> int : ¬Integrable (fun x => coulomb (fun a => (charge, R a)) x * ψ x ^ 2) volume
  · rw [integral_undef int]; /-> ⊢ ↑K * bound ≤ kinetic ψ + 0 -/ exact (mul_nonpos_of_nonneg_of_nonpos K.cast_nonneg neg.le).trans (by unfold kinetic; /-> ⊢ 0 ≤ (1 / 2 * ∫ (x : Fin N → Space), ∑ i, ∑ k, (fderiv ℝ ψ x) (Pi.single i (EuclideanSpace.single k 1)) ^ 2) + 0 -/ positivity)
  --> int : Integrable (fun x => coulomb (fun a => (charge, R a)) x * ψ x ^ 2) volume
  obtain ⟨T⟩ := typed h R
  --> T : Typed R
  obtain ⟨S, pos, cost⟩ := tips hR (T.t · = 0) (A := tip) (by unfold tip; positivity) (f2 h).1 (f2 h).2.1
  --> S : Fin K → Spl;  pos : ∀ (a : Fin K) (r : ℝ), 0 ≤ r → 0 ≤ (S a).f 3 r
  --> cost : Cost R S (fun y => -∑ a, b1 (tipS (if T.t a = 0 then tip else 0) (rad 0)) ‖y - R a‖) (∑ a, ∑ b ∈ univ.erase a, 600 * Real.pi * tip ^ 2 * rad 0 * jj (2 * rad 0) ‖R a - R b‖)
  have tp (s) := oneSpin (R := R) b0 (cert h).some pos hψ s (Q := fun y => -∑ a, b1 (tipS (if T.t a = 0 then tip else 0) (rad 0)) ‖y - R a‖)
    (locallyIntegrable_finsetSum _ fun a _ => b1_loc _ _).neg (w := fun _ _ _ => 0) (fun _ => continuous_const)
    (K := fun _ _ => ∑ a, ∑ b ∈ univ.erase a, 600 * Real.pi * tip ^ 2 * rad 0 * jj (2 * rad 0) ‖R a - R b‖) (fun _ => continuous_const) (fun _ _ _ _ => rfl)
    fun _ _ => by simpa only [mul_zero, sum_const_zero, add_zero] using cost
  --> tp : ∀ (s : ℕ), Adm ψ (fun x => (∑ i, if spin up i = s then -∑ a, b1 (tipS (if T.t a = 0 then tip else 0) (rad 0)) ‖x i - R a‖ + out R S (x i) * (∑ j, (1 - hid R S up s x j) * 0 - (1 - hid R S up s x i) * 0) else 0) - (∑ ω, chance (hid R S up s x) ω * ∑ a, ∑ b ∈ univ.erase a, 600 * Real.pi * tip ^ 2 * rad 0 * jj (2 * rad 0) ‖R a - R b‖) / (4 * bb)) (kin up s ψ)
  simp only [mul_zero, sum_const_zero, sub_zero, add_zero, ← sum_mul, mom0, one_mul] at tp
  --> tp : ∀ (s : ℕ), Adm ψ (fun x => (∑ x_1, if spin up x_1 = s then -∑ a, b1 … ‖x x_1 - R a‖ else 0) - (∑ a, …) / (4 * bb)) (kin up s ψ)
  have A := ((T.gain up h hψ two_pos).add (T.gain up h hψ one_lt_two)).add (((tp 0).add (tp 1)).smul e0.le)
  rw [kin_add hψ] at A
  have c : Integrable fun x => ψ x ^ 2 := (CC.sq ⟨hψ.1.continuous, hψ.2.1⟩).int
  have B := integral_mono_ae (c.const_mul (gam * (K * bound))) (A.1.add (int.const_mul gam)) ?_
  · rw [integral_add' A.1 (int.const_mul gam), integral_const_mul, integral_const_mul, hψ.2.2.2] at B
    refine le_of_mul_le_mul_left ?_ g0
    --> ⊢ gam * (↑K * bound) ≤ gam * (kinetic ψ + ∫ (x : Fin N → Space), coulomb (fun a => (charge, R a)) x * ψ x ^ 2)
    have := A.2; unfold gam at B ⊢; /-> ⊢ (1 + eta) * (↑K * bound) ≤ (1 + eta) * … -/ linarith
  have ae1 (i : Fin N) : ∀ᵐ x : Fin N → Space, (∀ a, x i ≠ R a) ∧ ∀ j, j ≠ i → x i ≠ x j := by
    obtain ⟨e, he, e1, e2⟩ := split i
    --> e : Space × ({ j // ¬j = i } → Space) ≃ₜ (Fin N → Space)
    --> he : MeasurePreserving (⇑e) (volume.prod volume) volume
    --> e1 : ∀ (p : Space × ({ j // ¬j = i } → Space)), e p i = p.1
    --> e2 : ∀ (p : Space × ({ j // ¬j = i } → Space)) (y : Space), Function.update (e p) i y = e (y, p.2)
    rw [← he.map_eq, e.measurableEmbedding.ae_map_iff]
    --> ⊢ ∀ᵐ (x : Space × ({ j // ¬j = i } → Space)) ∂volume.prod volume, (∀ (a : Fin K), e x i ≠ R a) ∧ ∀ (j : Fin N), j ≠ i → e x i ≠ e x j
    have m : MeasurableSet {p | (∀ a, e p i ≠ R a) ∧ ∀ j, j ≠ i → e p i ≠ e p j} := by
      have m (j) : Measurable fun p => e p j := (measurable_pi_apply j).comp e.measurable
      exact ((Measurable.forall fun a => ((m i).eq measurable_const).not).and (.forall fun j => measurable_const.imp ((m i).eq (m j)).not)).setOf
    rw [Measure.ae_prod_iff_ae_ae m, Measure.ae_ae_comm m]
    --> ⊢ ∀ᵐ (y : { j // ¬j = i } → Space) (x : Space), (∀ (a : Fin K), e (x, y) i ≠ R a) ∧ ∀ (j : Fin N), j ≠ i → e (x, y) i ≠ e (x, y) j
    refine ae_of_all _ fun ω => ?_
    --> ω : { j // ¬j = i } → Space
    --> ⊢ ∀ᵐ (x : Space), (∀ (a : Fin K), e (x, ω) i ≠ R a) ∧ ∀ (j : Fin N), j ≠ i → e (x, ω) i ≠ e (x, ω) j
    filter_upwards [ae_ne R, ae_ne (e (0, ω))] with y h1 h2
    --> y : Space;  h1 : ∀ (a : Fin K), y ≠ R a;  h2 : ∀ (a : Fin N), y ≠ e (0, ω) a
    --> ⊢ (∀ (a : Fin K), e (y, ω) i ≠ R a) ∧ ∀ (j : Fin N), j ≠ i → e (y, ω) i ≠ e (y, ω) j
    rw [e1]; /-> ⊢ (∀ (a : Fin K), (y, ω).1 ≠ R a) ∧ ∀ (j : Fin N), j ≠ i → (y, ω).1 ≠ e (y, ω) j -/ exact ⟨h1, fun j hj => by rw [← e2 (0, ω) y, Function.update_of_ne hj]; /-> j : Fin N;  hj : j ≠ i  ⊢ (y, ω).1 ≠ e (0, ω) j -/ exact h2 j⟩
  filter_upwards [ae_all_iff.2 ae1] with x hx
  --> x : Fin N → Space;  hx : ∀ (i : Fin N), (∀ (a : Fin K), x i ≠ R a) ∧ ∀ (j : Fin N), j ≠ i → x i ≠ x j
  --> ⊢ (long)
  clear A tp cost int c ae1
  simp only [Pi.add_apply]; rw [← mul_assoc gam (coulomb _ _), ← add_mul]
  refine mul_le_mul_of_nonneg_right ?_ (sq_nonneg _)
  have two (f : Fin N → ℝ) (a b : ℝ) : ∑ i, (if spin up i = 0 then f i else 0) - a + (∑ i, (if spin up i = 1 then f i else 0) - b) = ∑ i, f i - (a + b) := by
    rw [sub_add_sub_comm, ← sum_add_distrib]; congr 2; funext i; have := spin_lt up i; /-> i : Fin N;  this : spin up i < 2  ⊢ ((if spin up i = 0 then f i else 0) + if spin up i = 1 then f i else 0) = f i -/ grind
  rw [two, two]
  have lr0 : lr om 0 = c0 := by simp [lr, c0]
  have k1 : 2 * lam * (T.sq up 0 (T.wt x) x + T.sq up 1 (T.wt x) x) ≤
      ∑ i, ∑ j, EE (spin up i) (spin up j) (1 - out R T.S (x i)) (1 - out R T.S (x j)) (‖x i - x j‖ ^ 2) +
      2 * ∑ i, ∑ a, ∑ k : Fin 2, wk (1 - out R T.S (x i)) k * G 0 (fn (2 + k) (6 + T.t a)) (‖x i - R a‖ ^ 2) +
      ∑ a, ∑ b, G 0 (fn (6 + T.t a) (6 + T.t b)) (‖R a - R b‖ ^ 2) := by
    have k := kernel h (T.row up) (by rintro (⟨i, k⟩ | a) <;> simp only [Typed.row, Sum.elim_inl, Sum.elim_inr]; have := spin_lt up i; omega; have := T.ht a; omega) (T.wt x) (place R x)
    --> k : 0 ≤ ∑ p, ∑ q, T.wt x p * T.wt x q * (G 0 (fn (T.row up p) (T.row up q)) (‖place R x p - place R x q‖ ^ 2) + -(2 * lam) * (conv (fn 0 (T.row up p)) (fn 0 (T.row up q)) (‖place R x p - place R x q‖ ^ 2) + conv (fn 1 (T.row up p)) (fn 1 (T.row up q)) (‖place R x p - place R x q‖ ^ 2)))
    simp only [mul_add (T.wt _ _ * _), mul_left_comm _ (-(2 * lam)), sum_add_distrib, ← mul_sum, ← Typed.sq.eq_def] at k
    --> k : 0 ≤ ∑ x_1, ∑ x_2, T.wt x x_1 * T.wt x x_2 * G 0 (fn (T.row up x_1) (T.row up x_2)) (‖place R x x_1 - place R x x_2‖ ^ 2) + -(2 * lam) * (T.sq up 0 (T.wt x) x + T.sq up 1 (T.wt x) x)
    have s1 (i : Fin N) (k : Fin 2) (a) := ((f6 h _ (spin_lt up i)).2.2.2 _ (T.ht a)).2 k k.2
    --> s1 : ∀ (i : Fin N) (k : Fin 2) (a : Fin K), fn (2 + 2 * spin up i + ↑k) (6 + T.t a) = fn (2 + ↑k) (6 + T.t a)
    have s2 (i : Fin N) (k : Fin 2) (a) := ((f5 h).1 _ (by simp [T.ht]) _ (by have := spin_lt up i; omega)).trans (s1 i k a)
    --> s2 : ∀ (i : Fin N) (k : Fin 2) (a : Fin K), fn (6 + T.t a) (2 + 2 * spin up i + ↑k) = fn (2 + ↑k) (6 + T.t a)
    simp only [Fintype.sum_sum_type, Fintype.sum_prod_type, Typed.row, place, Typed.wt, Sum.elim_inl, Sum.elim_inr, one_mul, mul_one, s1, s2, sum_add_distrib,
      norm_sub_rev (R _) (x _), sum_comm (s := (univ : Finset (Fin 2))) (t := (univ : Finset (Fin N))), sum_comm (s := (univ : Finset (Fin 2))) (t := (univ : Finset (Fin K))),
      sum_comm (s := (univ : Finset (Fin K))) (t := (univ : Finset (Fin N)))] at k
    simp only [EE, Typed.wt]; /-> ⊢ 2 * lam * (T.sq up 0 (Sum.elim (fun p => wk (1 - out R T.S (x p.1)) p.2) fun x => 1) x + T.sq up 1 (Sum.elim (fun p => wk (1 - out R T.S (x p.1)) p.2) fun x => 1) x) ≤ ∑ i, ∑ j, ∑ k, ∑ l, wk (1 - out R T.S (x i)) k * wk (1 - out R T.S (x j)) l * G 0 (fn (2 + 2 * spin up i + ↑k) (2 + 2 * spin up j + ↑l)) (‖x i - x j‖ ^ 2) + … + … -/ linarith
  have k2 := mul_nonneg g0.le (lr_psd o0 (Sum.elim x R) (Sum.elim (fun _ => -1) fun _ => charge))
  --> k2 : 0 ≤ gam * ∑ p, ∑ q, Sum.elim (fun x => -1) (fun x => charge) p * Sum.elim (fun x => -1) (fun x => charge) q * lr om (‖Sum.elim x R p - Sum.elim x R q‖ ^ 2)
  --> ⊢ (long)
  simp only [Fintype.sum_sum_type, Sum.elim_inl, Sum.elim_inr, sum_add_distrib, ← mul_sum, norm_sub_rev (R _) (x _),
    sum_comm (s := (univ : Finset (Fin K))) (t := (univ : Finset (Fin N)))] at k2
  --> k2 : 0 ≤ gam * (-1 * -1 * ∑ i, ∑ i_1, lr om (‖x i - x i_1‖ ^ 2) + charge * -1 * ∑ y, ∑ x_1, lr om (‖x y - R x_1‖ ^ 2) + (-1 * charge * ∑ i, ∑ i_1, lr om (‖x i - R i_1‖ ^ 2) + charge * charge * ∑ i, ∑ i_1, lr om (‖R i - R i_1‖ ^ 2)))
  --> ⊢ (long)
  rw [off_split (κ := Fin N), off_split (κ := Fin K)] at k1 k2
  --> k1 : … ≤ ∑ a, EE (spin up a) (spin up a) (1 - out R T.S (x a)) (1 - out R T.S (x a)) (‖x a - x a‖ ^ 2) + ∑ a, ∑ b ∈ univ.erase a, EE (spin up a) (spin up b) (1 - out R T.S (x a)) (1 - out R T.S (x b)) (‖x a - x b‖ ^ 2) + … + (∑ a, G 0 (fn (6 + T.t a) (6 + T.t a)) (‖R a - R a‖ ^ 2) + ∑ a, ∑ b ∈ univ.erase a, …)
  --> k2 : 0 ≤ gam * (-1 * -1 * (∑ a, lr om (‖x a - x a‖ ^ 2) + ∑ a, ∑ b ∈ univ.erase a, lr om (‖x a - x b‖ ^ 2)) + … + (… + charge * charge * (∑ a, lr om (‖R a - R a‖ ^ 2) + ∑ a, ∑ b ∈ univ.erase a, lr om (‖R a - R b‖ ^ 2))))
  --> ⊢ (long)
  simp only [sub_self, norm_zero, zero_pow two_ne_zero, lr0] at k1 k2
  --> k1 : … ≤ ∑ x_1, EE (spin up x_1) (spin up x_1) (1 - out R T.S (x x_1)) (1 - out R T.S (x x_1)) 0 + … + … + (∑ x, G 0 (fn (6 + T.t x) (6 + T.t x)) 0 + …)
  --> k2 : 0 ≤ gam * (-1 * -1 * (∑ x, c0 + …) + … + (… + charge * charge * (∑ x, c0 + …)))  ⊢ (long)
  have k3 := sum_le_sum fun i (_ : i ∈ univ) => sum_le_sum fun j (hj : j ∈ univ.erase i) => T.ee up h ((hx i).2 j (ne_of_mem_erase hj))
  --> k3 : ∑ i, ∑ i_1 ∈ univ.erase i, (EE (spin up i) (spin up i_1) (1 - out R T.S (x i)) (1 - out R T.S (x i_1)) (‖x i - x i_1‖ ^ 2) + gam * lr om (‖x i - x i_1‖ ^ 2)) ≤ ∑ i, ∑ i_1 ∈ univ.erase i, (gam * (1 / ‖x i - x i_1‖) + out R T.S (x i) * T.src up (spin up i) x i_1 (x i) + out R T.S (x i_1) * T.src up (spin up i_1) x i (x i_1))
  --> ⊢ (long)
  have k4 := sum_le_sum fun a (_ : a ∈ univ) => sum_le_sum fun b (hb : b ∈ univ.erase a) => T.nn h hR (ne_of_mem_erase hb)
  --> k4 : ∑ i, ∑ i_1 ∈ univ.erase i, (G 0 (fn (6 + T.t i) (6 + T.t i_1)) (‖R i - R i_1‖ ^ 2) + gam * charge ^ 2 * lr om (‖R i - R i_1‖ ^ 2) + due (T.t i) (T.t i_1) (T.k i i_1) + due (T.t i_1) (T.t i) (T.k i_1 i) + 4 * eta * lam * (600 * Real.pi * tip ^ 2 * rad 0 * jj (2 * rad 0) ‖R i - R i_1‖)) ≤ ∑ i, ∑ i_1 ∈ univ.erase i, gam * (charge * charge / ‖R i - R i_1‖)
  --> ⊢ (long)
  have k5 := sum_le_sum fun i (_ : i ∈ univ) => (self_ok h (spin_lt up i) (T.share h (x i)).2.1).trans
    (add_le_add le_rfl ((mul_le_mul_of_nonneg_right ((T.union h (x i) univ).trans_eq' (by rw [T.out_eq])) (add_nonneg w1 (mul_nonneg w2 (T.share h (x i)).2.1))).trans_eq (sum_mul _ _ _)))
  --> k5 : ∑ i, ((EE (spin up i) (spin up i) (1 - out R T.S (x i)) (1 - out R T.S (x i)) 0 + gam * c0) / 2 + (1 - (1 - out R T.S (x i))) * (1 - out R T.S (x i)) * noise (fn (spin up i) (2 + 2 * spin up i + 1))) ≤ ∑ i, (own0 + ∑ i_1, ell (T.t i_1) ‖x i - R i_1‖ * (own1 + own2 * (1 - out R T.S (x i))))
  --> ⊢ (long)
  have en (i a) : gam * (charge / ‖x i - R a‖) + ∑ k : Fin 2, wk (1 - out R T.S (x i)) k * G 0 (fn (2 + k) (6 + T.t a)) (‖x i - R a‖ ^ 2) +
      ell (T.t a) ‖x i - R a‖ * (own1 + own2 * (1 - out R T.S (x i))) + eta * b1 (tipS (if T.t a = 0 then tip else 0) (rad 0)) ‖x i - R a‖ ≤
      T.Q (x i) a + gam * charge * lr om (‖x i - R a‖ ^ 2) := by
    have := en_ok h (T.ht a) (by simpa [sub_eq_zero] using (hx i).1 a) ((T.share h (x i)).2.2 a) (T.share h (x i)).1 (T.share_near h _ a)
    --> this : gam * charge * sr (‖x i - R a‖ ^ 2) + b1 (spl 0 (T.t a)) ‖x i - R a‖ + eta * b1 (tipS (if T.t a = 0 then tip else 0) (rad 0)) ‖x i - R a‖ ≤ spare (1 - out R T.S (x i)) (G 0 (fn 0 (6 + T.t a)) (‖x i - R a‖ ^ 2)) (G 0 (fn 2 (6 + T.t a)) (‖x i - R a‖ ^ 2)) (G 0 (fn 3 (6 + T.t a)) (‖x i - R a‖ ^ 2)) (sp 1 (T.t a) 2 ‖x i - R a‖) (ell (T.t a) ‖x i - R a‖) (ell (T.t a) ‖x i - R a‖)
    rw [sr, Real.sqrt_sq (norm_nonneg _), spare] at this
    simp only [Typed.Q, Typed.S, Fin.sum_univ_two, wk, if_true, one_ne_zero, if_false, Fin.val_zero, Fin.val_one, Nat.reduceAdd]; /-> ⊢ gam * (charge / ‖x i - R a‖) + ((1 - (1 - out R T.S (x i)) / qm) * G 0 (fn 2 (6 + T.t a)) (‖x i - R a‖ ^ 2) + (1 - out R T.S (x i)) / qm * G 0 (fn 3 (6 + T.t a)) (‖x i - R a‖ ^ 2)) + … + … ≤ out R T.S (x i) * G 0 (fn 0 (6 + T.t a)) (‖x i - R a‖ ^ 2) + sp 1 (T.t a) 2 ‖x i - R a‖ * (1 - out R T.S (x i) - ell (T.t a) ‖x i - R a‖) / (1 - ell (T.t a) ‖x i - R a‖) - b1 (spl 0 (T.t a)) ‖x i - R a‖ + … -/ linear_combination this
  have k6 := sum_le_sum fun i (_ : i ∈ univ) => sum_le_sum fun a (_ : a ∈ univ) => en i a
  --> k6 : ∑ i, ∑ i_1, (gam * (charge / ‖x i - R i_1‖) + ∑ k, wk (1 - out R T.S (x i)) k * G 0 (fn (2 + ↑k) (6 + T.t i_1)) (‖x i - R i_1‖ ^ 2) + ell (T.t i_1) ‖x i - R i_1‖ * (own1 + own2 * (1 - out R T.S (x i))) + eta * b1 (tipS (if T.t i_1 = 0 then tip else 0) (rad 0)) ‖x i - R i_1‖) ≤ ∑ i, ∑ i_1, (T.Q (x i) i_1 + gam * charge * lr om (‖x i - R i_1‖ ^ 2))
  --> ⊢ (long)
  have k7 := sum_le_sum fun a (_ : a ∈ univ) => f25 h _ (T.ht a)
  --> k7 : ∑ i, (charge * own0 + (peak (6 + T.t i) (6 + T.t i) + gam * charge ^ 2 * c0) / 2 - pay (T.t i)) ≤ ∑ i, -(gam * bound)
  --> ⊢ (long)
  have k8 := sum_le_sum fun a (_ : a ∈ univ) => T.full a
  --> k8 : ∑ i, pay (T.t i) ≤ ∑ i, ∑ b ∈ univ.erase i, pay (T.t i) * min 1 (crowd (T.t i + 1) (T.t b) (T.k i b))
  --> ⊢ (long)
  have k9 : ∑ i, ∑ j ∈ univ.erase i, 1 / ‖x i - x j‖ ≤ 2 * ∑ i, ∑ j ∈ Iio i, 1 / ‖x i - x j‖ := by
    refine (off_le (g := fun i j => if j < i then 2 * (1 / ‖x i - x j‖) else 0) fun i j e => by rw [norm_sub_rev (x j)]; grind).trans_eq ?_
    --> ⊢ (∑ a, ∑ b ∈ univ.erase a, if b < a then 2 * (1 / ‖x a - x b‖) else 0) = 2 * ∑ i, ∑ j < i, 1 / ‖x i - x j‖
    simp only [mul_sum, ← sum_filter]; /-> ⊢ ∑ x_1, ∑ a ∈ univ.erase x_1 with a < x_1, 2 * (1 / ‖x x_1 - x a‖) = ∑ x_1, ∑ i < x_1, 2 * (1 / ‖x x_1 - x i‖) -/ exact sum_congr rfl fun i _ => sum_congr (by ext j; simp +contextual [ne_of_lt]) fun _ _ => rfl
  simp only [sum_add_distrib, sum_sub_distrib, ← sum_div] at k3 k4 k5 k6 k7 ⊢
  --> k4 : ∑ x, ∑ x_1 ∈ univ.erase x, G 0 (fn (6 + T.t x) (6 + T.t x_1)) (‖R x - R x_1‖ ^ 2) + ∑ x, ∑ x_1 ∈ univ.erase x, gam * charge ^ 2 * lr om (‖R x - R x_1‖ ^ 2) + ∑ x, ∑ x_1 ∈ univ.erase x, due (T.t x) (T.t x_1) (T.k x x_1) + ∑ x, ∑ x_1 ∈ univ.erase x, due (T.t x_1) (T.t x) (T.k x_1 x) + ∑ x, ∑ x_1 ∈ univ.erase x, 4 * eta * lam * (600 * Real.pi * tip ^ 2 * rad 0 * jj (2 * rad 0) ‖R x - R x_1‖) ≤ …
  --> k5 : (∑ x_1, EE (spin up x_1) (spin up x_1) (1 - out R T.S (x x_1)) (1 - out R T.S (x x_1)) 0 + ∑ x, gam * c0) / 2 + ∑ x_1, (1 - (1 - out R T.S (x x_1))) * (1 - out R T.S (x x_1)) * noise (fn (spin up x_1) (2 + 2 * spin up x_1 + 1)) ≤ ∑ x, own0 + ∑ x_1, ∑ i, ell (T.t i) ‖x x_1 - R i‖ * (own1 + own2 * (1 - out R T.S (x x_1)))
  --> k6 : ∑ x_1, ∑ x_2, gam * (charge / ‖x x_1 - R x_2‖) + ∑ x_1, ∑ x_2, ∑ k, wk (1 - out R T.S (x x_1)) k * G 0 (fn (2 + ↑k) (6 + T.t x_2)) (‖x x_1 - R x_2‖ ^ 2) + ∑ x_1, ∑ x_2, ell (T.t x_2) ‖x x_1 - R x_2‖ * (own1 + own2 * (1 - out R T.S (x x_1))) + ∑ x_1, ∑ x_2, eta * b1 (tipS (if T.t x_2 = 0 then tip else 0) (rad 0)) ‖x x_1 - R x_2‖ ≤ ∑ x_1, ∑ x_2, T.Q (x x_1) x_2 + ∑ x_1, ∑ x_2, gam * charge * lr om (‖x x_1 - R x_2‖ ^ 2)
  --> k7 : ∑ x, charge * own0 + (∑ x, peak (6 + T.t x) (6 + T.t x) + ∑ x, gam * charge ^ 2 * c0) / 2 - ∑ x, pay (T.t x) ≤ ∑ i, -(gam * bound)
  --> ⊢ (long)
  rw [← off_comm fun i j => out R T.S (x i) * T.src up (spin up i) x j (x i)] at k3
  rw [← off_comm fun a b => due (T.t a) (T.t b) (T.k a b)] at k4
  --> k4 : … + ∑ a, ∑ b ∈ univ.erase a, due (T.t a) (T.t b) (T.k a b) + … ≤ …  ⊢ (long)
  have pk (p q) : G 0 (fn p q) 0 = peak p q := by simp [G, co, peak]
  simp only [coulomb, pk, sub_sub_cancel, due, compl_singleton, sum_add_distrib, sum_neg_distrib, ← mul_sum, sum_const, card_univ, Fintype.card_fin, nsmul_eq_mul, lam] at k1 k2 k3 k4 k5 k6 k7 k8 ⊢
  --> k1 : 2 * (1 / (4 * bb)) * … ≤ … + (∑ x, peak (6 + T.t x) (6 + T.t x) + …)
  --> k2 : 0 ≤ gam * (-1 * -1 * (↑N * c0 + …) + … + (… + charge * charge * (↑K * c0 + …)))
  --> k3 : ∑ x_1, ∑ x_2 ∈ univ.erase x_1, EE (spin up x_1) (spin up x_2) (1 - out R T.S (x x_1)) (1 - out R T.S (x x_2)) (‖x x_1 - x x_2‖ ^ 2) + gam * ∑ i, ∑ i_1 ∈ univ.erase i, lr om (‖x i - x i_1‖ ^ 2) ≤ gam * ∑ i, ∑ i_1 ∈ univ.erase i, 1 / ‖x i - x i_1‖ + ∑ x_1, out R T.S (x x_1) * ∑ i ∈ univ.erase x_1, T.src up (spin up x_1) x i (x x_1) + ∑ x_1, out R T.S (x x_1) * ∑ i ∈ univ.erase x_1, T.src up (spin up x_1) x i (x x_1)
  --> k5 : (… + gam * (↑N * c0)) / 2 + ∑ x_1, out R T.S (x x_1) * (1 - out R T.S (x x_1)) * … ≤ ↑N * own0 + …
  --> k6 : gam * ∑ i, ∑ i_1, charge / ‖x i - R i_1‖ + … + … + eta * ∑ i, ∑ i_1, b1 (tipS (if T.t i_1 = 0 then tip else 0) (rad 0)) ‖x i - R i_1‖ ≤ ∑ x_1, ∑ x_2, T.Q (x x_1) x_2 + gam * charge * ∑ i, ∑ i_1, lr om (‖x i - R i_1‖ ^ 2)
  --> k7 : charge * (↑K * own0) + (∑ x, peak (6 + T.t x) (6 + T.t x) + gam * charge ^ 2 * (↑K * c0)) / 2 - ∑ x, pay (T.t x) ≤ -(gam * (↑K * bound))
  --> k8 : ∑ i, pay (T.t i) ≤ ∑ x, pay (T.t x) * ∑ i ∈ univ.erase x, min 1 (crowd (T.t x + 1) (T.t i) (T.k x i))
  --> ⊢ (long)
  linear_combination (k1 + k2 + k3 + k4) / 2 + k5 + k6 + k7 + k8 + gam / 2 * k9 + own0 * hN

end DL
end

theorem main : Facts → Claim (-3.40265) := fun h =>
  (by norm_num [Numerics.bound] : Numerics.bound = -3.40265) ▸ DL.claim h (by norm_num [Z, Numerics.charge])
```
